# Energy of the complex Be·HF: bounds proved in Lean

## Problem

I want rigorous lower and upper bounds on the ground-state energy of the complex Be·HF, in hartree. It has 14 electrons, whose total spin is free. The Hamiltonian is the nonrelativistic Coulomb one, with fixed point nuclei, and the energy includes their repulsion. The Lean file below gives their positions in bohr.

## Result

The exact value is between -116.1685 and -115.0253. The bounds differ by 0.98% of the size of the lower one.

## The claim in Lean 4

```lean
import Mathlib

open MeasureTheory

abbrev Space := EuclideanSpace ℝ (Fin 3)

/-- `N` quantum particles: their masses, their potential energy, and a condition on their wave function. -/
structure Particles (N : ℕ) where
  mass : Fin N → ℝ
  potential : (Fin N → Space) → ℝ
  Allowed : ((Fin N → Space) → ℝ) → Prop

def Particles.IsState {N : ℕ} (S : Particles N) (ψ : (Fin N → Space) → ℝ) : Prop :=
  ContDiff ℝ (⊤ : ℕ∞) ψ ∧ HasCompactSupport ψ ∧ S.Allowed ψ ∧ ∫ x, ψ x ^ 2 = 1

noncomputable def kinetic {N : ℕ} (mass : Fin N → ℝ) (ψ : (Fin N → Space) → ℝ)
    (x : Fin N → Space) : ℝ :=
  ∑ i, ∑ k, fderiv ℝ ψ x (Pi.single i (EuclideanSpace.single k 1)) ^ 2 / (2 * mass i)

noncomputable def Particles.energy {N : ℕ} (S : Particles N) (ψ : (Fin N → Space) → ℝ) : ℝ :=
  ∫ x, (kinetic S.mass ψ x + S.potential x * ψ x ^ 2)

noncomputable def Particles.groundEnergy {N : ℕ} (S : Particles N) : ℝ :=
  sInf (S.energy '' {ψ | S.IsState ψ})

/-- The Pauli principle for electrons, of which the first `up` have spin up and the rest spin down. -/
def Pauli {N : ℕ} (up : ℕ) (ψ : (Fin N → Space) → ℝ) : Prop :=
  ∀ i j : Fin N, i ≠ j → (i.val < up ↔ j.val < up) → ∀ x, ψ (x ∘ Equiv.swap i j) = -ψ x

/-- The Coulomb energy of electrons at `x`, among nuclei given as (charge, position). -/
noncomputable def coulomb {N : ℕ} (nuclei : List (ℝ × Space)) (x : Fin N → Space) : ℝ :=
  ∑ i, ((∑ j ∈ Finset.Iio i, 1 / ‖x i - x j‖) - (nuclei.map fun n => n.1 / ‖x i - n.2‖).sum)

/-- The Coulomb repulsion of the nuclei, with each pair counted once. -/
noncomputable def nuclearRepulsion : List (ℝ × Space) → ℝ
  | [] => 0
  | n :: rest => (rest.map fun m => n.1 * m.1 / ‖n.2 - m.2‖).sum + nuclearRepulsion rest

/-- `N` electrons, `up` of them with spin up, among fixed nuclei. -/
noncomputable def molecule (N up : ℕ) (nuclei : List (ℝ × Space)) : Particles N where
  mass _ := 1
  potential x := coulomb nuclei x + nuclearRepulsion nuclei
  Allowed := Pauli up

/-- The same particles, with a further condition on their wave function. -/
def Particles.restrict {N : ℕ} (S : Particles N) (P : ((Fin N → Space) → ℝ) → Prop) : Particles N :=
  { S with Allowed := fun ψ => S.Allowed ψ ∧ P ψ }

/-- The same particles, with `V` added to their potential energy. -/
def Particles.perturb {N : ℕ} (S : Particles N) (V : (Fin N → Space) → ℝ) : Particles N :=
  { S with potential := fun x => S.potential x + V x }

/-- The energy levels, by the min-max principle. They are counted from 0, with multiplicity. -/
noncomputable def Particles.level {N : ℕ} (S : Particles N) (k : ℕ) : ℝ :=
  sInf {E | ∃ ψ : Fin (k + 1) → (Fin N → Space) → ℝ, ∀ c : Fin (k + 1) → ℝ, ∑ a, c a ^ 2 = 1 →
    S.IsState (∑ a, c a • ψ a) ∧ S.energy (∑ a, c a • ψ a) ≤ E}

noncomputable def mean {N : ℕ} (f ψ : (Fin N → Space) → ℝ) : ℝ :=
  ∫ x, f x * ψ x ^ 2

/-- The value of `A` in the ground state, or its least value if there are several: the lower limit of
`A ψ` as the energy of `ψ` tends to the lowest. -/
noncomputable def Particles.groundValue {N : ℕ} (S : Particles N) (A : ((Fin N → Space) → ℝ) → ℝ) : ℝ :=
  sSup {a | ∃ ε > 0, ∀ ψ, S.IsState ψ → S.energy ψ ≤ S.groundEnergy + ε → a ≤ A ψ}

noncomputable def nuclei : List (ℝ × Space) :=
  [(4, !₂[-5.438, -0.044, 0]), (9, !₂[2.071, 0.16, 0]), (1, !₂[3.111, -1.263, 0])]

noncomputable def quantity : ℝ :=
  (molecule 14 7 nuclei).groundEnergy

def Claim (bound : ℝ) : Prop :=
  bound ≤ quantity
```

## Numerical facts

These assertions were checked in ball arithmetic. The proof assumes them, as the proposition `Facts` about exact real numbers, with their definitions in the namespace `Numerics`. A body of `...` stands for an array in the certificate.

```python
# Left out here: 87 repetitive lines, which define qm_gauss_derivative, qm_gauss_coefficient, qm_boys_down, qm_hermite_coulomb, qm_expansion, qm_product, qm_overlap, qm_slopes, qm_triple, qm_cell, qm_below_gaussian, qm_below_shell and more.

def Zn(c: Nat) -> Real:
    return real(4) if c == 0 else real(9) if c == 1 else real(1)
def X0(c: Nat, k: Nat) -> Real:
    return (-5.438 if c == 0 else 2.071 if c == 1 else 3.111) if k == 0 else (-0.044 if c == 0 else 0.16 if c == 1 else -1.263)
rco = (1 - 0.507755 ** 2) / (1 + 0.507755 ** 2)
rsi = -2 * 0.507755 / (1 + 0.507755 ** 2)
@table(3, 3)
def XN(c: Nat, k: Nat) -> Real:
    return rco * X0(c, 1) - rsi * X0(c, 0) if k == 0 else 0 if k == 1 else rco * X0(c, 0) + rsi * X0(c, 1)
def dist2(a: Nat, b: Nat) -> Real:
    return sum((XN(a, k) - XN(b, k)) ** 2 for k in range(3))
Enuc = sum(Zn(a) * Zn(b) / sqrt(dist2(a, b)) for a in range(3) for b in range(a))
def mom(i: Nat, a: Real) -> Real:
    return 1 if i == 0 else 0 if i == 1 else real(i - 1) / (2 * a) * mom(i - 2, a)
def mom2(i: Nat, j: Nat, A: Real, B: Real, C: Real) -> Real:
    s = C / B
    D = A - C * s
    return sqrt(pi ** 2 / (B * D)) * sum(choose(j, k) * s ** (j - k) * mom(k, B) * mom(i + (j - k), D) if k % 2 == 0 else 0 for k in range(j + 1))
def gm2(i: Nat, j: Nat, A: Real, B: Real, C: Real) -> Real:
    return mom2(i, j, A, B, C) if (i + j) % 2 == 0 else 0

def U_np() -> Nat: ...
def U_sh(u: Nat) -> Nat: ...
def U_pl(u: Nat, k: Nat) -> Nat: ...
def U_ns() -> Nat: ...
def U_se(s: Nat) -> Real: ...
def U_sc(s: Nat) -> Nat: ...
def U_nh() -> Nat: ...
def U_ni() -> Nat: ...
def U_ish(i: Nat) -> Nat: ...
def U_ipw(i: Nat) -> Nat: ...
def U_iid(u: Nat, k: Nat) -> Nat: ...
def U_hs(h: Nat) -> Nat: ...
def U_ht(h: Nat, k: Nat) -> Nat: ...
def U_hoff(s: Nat, o: Nat) -> Nat: ...
def U_nsp() -> Nat: ...
def U_spa(s: Nat) -> Nat: ...
def U_spb(s: Nat) -> Nat: ...
def U_spi(s: Nat, t: Nat) -> Nat: ...
@table(U_ns())
def U_ex(s: Nat) -> Real:
    return U_se(s) if 0 < U_se(s) else 1
@table(U_nsp())
def U_pe(s: Nat) -> Real:
    return U_ex(U_spa(s)) + U_ex(U_spb(s))
@table(U_nsp(), 3)
def U_pc(s: Nat, k: Nat) -> Real:
    return (U_ex(U_spa(s)) * XN(U_sc(U_spa(s)), k) + U_ex(U_spb(s)) * XN(U_sc(U_spb(s)), k)) / U_pe(s)
@table(U_ni(), U_ni(), 3, 15)
def U_E(i: Nat, j: Nat, k: Nat, t: Nat) -> Real:
    return 0 if U_ipw(i) + U_ipw(j) < t else qm_product(U_ex(U_ish(i)), XN(U_sc(U_ish(i)), k), U_ipw(i), U_ex(U_ish(j)), XN(U_sc(U_ish(j)), k), U_ipw(j), t)
def U_hid(u: Nat, v: Nat, x: Nat, y: Nat, z: Nat) -> Nat:
    return U_hoff(U_spi(U_sh(u), U_sh(v)), x + y + z) + (y + z) * (y + z + 1) // 2 + z
assert all(U_ish(U_iid(u, k)) == U_sh(u) and U_ipw(U_iid(u, k)) == U_pl(u, k) for u in range(U_np()) for k in range(3))
assert all((U_spa(U_spi(U_sh(u), U_sh(v))) == U_sh(u) and U_spb(U_spi(U_sh(u), U_sh(v))) == U_sh(v)) or (U_spa(U_spi(U_sh(u), U_sh(v))) == U_sh(v) and U_spb(U_spi(U_sh(u), U_sh(v))) == U_sh(u)) for u in range(U_np()) for v in range(U_np()))
assert all(U_hs(U_hid(u, v, x, y, z)) == U_spi(U_sh(u), U_sh(v)) and U_ht(U_hid(u, v, x, y, z), 0) == x and U_ht(U_hid(u, v, x, y, z), 1) == y and U_ht(U_hid(u, v, x, y, z), 2) == z for u in range(U_np()) for v in range(U_np()) for x in range(U_pl(u, 0) + U_pl(v, 0) + 1) for y in range(U_pl(u, 1) + U_pl(v, 1) + 1) for z in range(U_pl(u, 2) + U_pl(v, 2) + 1))

def uV() -> Nat: ...
def uC(p: Nat, u: Nat) -> Real: ...
def ut0(a: Nat, b: Nat, i: Nat, j: Nat) -> Real: ...
uM = 7 + uV()
def uo(u: Nat, v: Nat, k: Nat) -> Real:
    return qm_overlap(U_ex(U_sh(u)), XN(U_sc(U_sh(u)), k), U_pl(u, k), U_ex(U_sh(v)), XN(U_sc(U_sh(v)), k), U_pl(v, k))
def uk(u: Nat, v: Nat, k: Nat) -> Real:
    return qm_slopes(U_ex(U_sh(u)), XN(U_sc(U_sh(u)), k), U_pl(u, k), U_ex(U_sh(v)), XN(U_sc(U_sh(v)), k), U_pl(v, k))
@table(U_np(), U_np())
def uS(u: Nat, v: Nat) -> Real:
    return prod(uo(u, v, k) for k in range(3))
@table(uM, uM)
def uG(i: Nat, j: Nat) -> Real:
    return sum(uC(j, p) * sum(uS(p, q) * uC(i, q) for q in range(U_np())) for p in range(U_np()))
@table(uM, uM)
def uW(i: Nat, j: Nat) -> Real:
    return uG(i, j) - sum(uW(k, j) * uW(k, i) / uW(k, k) for k in range(i))
@table(uM, U_np())
def uU(i: Nat, p: Nat) -> Real:
    return (uC(i, p) - sum(uW(k, i) / sqrt(uW(k, k)) * uU(k, p) for k in range(i))) / sqrt(uW(i, i))
@table(U_nh())
def uN(h: Nat) -> Real:
    return sum(-Zn(c) * (2 * pi / U_pe(U_hs(h)) * qm_hermite_coulomb(U_pe(U_hs(h)), U_ht(h, 0), U_ht(h, 1), U_ht(h, 2), U_pc(U_hs(h), 0) - XN(c, 0), U_pc(U_hs(h), 1) - XN(c, 1), U_pc(U_hs(h), 2) - XN(c, 2))) for c in range(3))
@table(U_np(), U_np())
def uH(u: Nat, v: Nat) -> Real:
    return sum(prod(uk(u, v, j) if j == k else uo(u, v, j) for j in range(3)) / 2 for k in range(3)) + sum(U_E(U_iid(u, 0), U_iid(v, 0), 0, hx) * sum(U_E(U_iid(u, 1), U_iid(v, 1), 1, hy) * sum(U_E(U_iid(u, 2), U_iid(v, 2), 2, hz) * uN(U_hid(u, v, hx, hy, hz)) for hz in range(U_pl(u, 2) + U_pl(v, 2) + 1)) for hy in range(U_pl(u, 1) + U_pl(v, 1) + 1)) for hx in range(U_pl(u, 0) + U_pl(v, 0) + 1))
@table(uM, uM)
def uh(i: Nat, j: Nat) -> Real:
    return sum(uU(i, p) * uH(p, q) * uU(j, q) for p in range(U_np()) for q in range(U_np()))
@table(uV(), uV(), 7, 7)
def ut(a: Nat, b: Nat, i: Nat, j: Nat) -> Real:
    return ut0(a, b, i, j) + ut0(b, a, j, i)
@table(uV(), uV(), 7, 7)
def uu(a: Nat, b: Nat, i: Nat, j: Nat) -> Real:
    return 2 * ut(a, b, i, j) - ut(a, b, j, i)
def uq(a: Nat, b: Nat, i: Nat, j: Nat, c: Nat, d: Nat, k: Nat, l: Nat) -> Real:
    return ut(a, b, i, j) * uu(c, d, k, l) + ut(a, b, j, i) * uu(c, d, l, k)
unrm = 1 + sum(uq(a, b, i, j, a, b, i, j) / 2 for a in range(uV()) for b in range(uV()) for i in range(7) for j in range(7))
@table(uV(), uV())
def ugp(a: Nat, c: Nat) -> Real:
    return sum(uq(a, b, i, j, c, b, i, j) for b in range(uV()) for i in range(7) for j in range(7))
@table(7, 7)
def ugh(i: Nat, k: Nat) -> Real:
    return sum(uq(a, b, i, j, a, b, k, j) for a in range(uV()) for b in range(uV()) for j in range(7))
def ud(i: Nat, j: Nat) -> Real:
    return 1 if i == j else 0
def ug1(p: Nat, q: Nat) -> Real:
    return (2 * ud(p, q) * unrm - ugh(q, p) if q < 7 else 0) if p < 7 else (0 if q < 7 else ugp(p - 7, q - 7))
@table(uV(), 7, uV(), 7)
def uJ(a: Nat, i: Nat, c: Nat, k: Nat) -> Real:
    return 2 * ud(i, k) * ugp(a, c) - sum(2 * uq(a, b, k, j, c, b, i, j) for b in range(uV()) for j in range(7))
@table(uV(), 7, uV(), 7)
def uK(a: Nat, i: Nat, c: Nat, k: Nat) -> Real:
    return sum(2 * uu(a, b, k, j) * uu(c, b, i, j) for b in range(uV()) for j in range(7)) - ud(i, k) * ugp(a, c)
def uO(i: Nat, j: Nat, k: Nat, l: Nat) -> Real:
    return (4 * ud(i, k) * ud(j, l) - 2 * ud(i, l) * ud(j, k)) * unrm - 2 * ud(j, l) * ugh(k, i) - 2 * ud(i, k) * ugh(l, j) + ud(i, l) * ugh(k, j) + ud(j, k) * ugh(l, i) + sum(uq(a, b, i, j, a, b, k, l) for a in range(uV()) for b in range(uV()))
def uQ(a: Nat, b: Nat, c: Nat, d: Nat) -> Real:
    return sum(uq(a, b, i, j, c, d, i, j) for i in range(7) for j in range(7))
def ug2(p: Nat, q: Nat, r: Nat, s: Nat) -> Real:
    return (((uO(p, q, r, s) if s < 7 else 0) if r < 7 else (0 if s < 7 else 2 * uu(r - 7, s - 7, p, q))) if q < 7 else ((0 if s < 7 else uJ(q - 7, p, s - 7, r)) if r < 7 else (uK(q - 7, p, r - 7, s) if s < 7 else 0))) if p < 7 else (((0 if s < 7 else uK(p - 7, q, s - 7, r)) if r < 7 else (uJ(p - 7, q, r - 7, s) if s < 7 else 0)) if q < 7 else ((2 * uu(p - 7, q - 7, r, s) if s < 7 else 0) if r < 7 else (0 if s < 7 else uQ(p - 7, q - 7, r - 7, s - 7))))
def ual(s: Nat, t: Nat) -> Real:
    return U_pe(s) * U_pe(t) / (U_pe(s) + U_pe(t))
def uF0(s: Nat, t: Nat, n: Nat) -> Real:
    return (-2 * ual(s, t)) ** n * boys(n, ual(s, t) * ((U_pc(s, 0) - U_pc(t, 0)) ** 2 + (U_pc(s, 1) - U_pc(t, 1)) ** 2 + (U_pc(s, 2) - U_pc(t, 2)) ** 2))
def ulo(p: Nat) -> Nat: ...
def uln(p: Nat) -> Nat: ...
def uord(s: Nat) -> Nat: ...
def uE2(z: Nat) -> Real:
    @table(U_nsp(), U_nsp(), 17)
    def F(s: Nat, t: Nat, n: Nat) -> Real:
        return uF0(s, t, n) if n <= uord(s) + uord(t) else 0
    @table(U_nh(), U_nh())
    def R(g: Nat, h: Nat) -> Real:
        s = U_hs(g)
        t = U_hs(h)
        return 2 * pi ** 2 * sqrt(pi / (U_pe(s) + U_pe(t))) / (U_pe(s) * U_pe(t)) * ((-1) ** (U_ht(h, 0) + U_ht(h, 1) + U_ht(h, 2)) * sum(qm_gauss_coefficient(U_ht(g, 0) + U_ht(h, 0), i, U_pc(s, 0) - U_pc(t, 0)) * sum(qm_gauss_coefficient(U_ht(g, 1) + U_ht(h, 1), j, U_pc(s, 1) - U_pc(t, 1)) * sum(qm_gauss_coefficient(U_ht(g, 2) + U_ht(h, 2), k, U_pc(s, 2) - U_pc(t, 2)) * (F(s, t, i + j + k) if i + j + k <= uord(s) + uord(t) else uF0(s, t, i + j + k)) for k in range(U_ht(g, 2) + U_ht(h, 2) + 1)) for j in range(U_ht(g, 1) + U_ht(h, 1) + 1)) for i in range(U_ht(g, 0) + U_ht(h, 0) + 1)))
    @table(U_nh(), U_np(), U_np())
    def T1(h: Nat, v: Nat, u: Nat) -> Real:
        return sum(U_E(U_iid(v, 0), U_iid(u, 0), 0, hx) * sum(U_E(U_iid(v, 1), U_iid(u, 1), 1, hy) * sum(U_E(U_iid(v, 2), U_iid(u, 2), 2, hz) * R(U_hid(v, u, hx, hy, hz), h) for hz in range(U_pl(v, 2) + U_pl(u, 2) + 1)) for hy in range(U_pl(v, 1) + U_pl(u, 1) + 1)) for hx in range(U_pl(v, 0) + U_pl(u, 0) + 1))
    def row(p: Nat) -> Real:
        @table(U_nh(), U_np())
        def T2(h: Nat, v: Nat) -> Real:
            return sum(uU(p, ulo(p) + u) * T1(h, v, ulo(p) + u) for u in range(uln(p)))
        def cell(q: Nat) -> Real:
            @table(U_nh())
            def T3(h: Nat) -> Real:
                return sum(uU(q, ulo(q) + v) * T2(h, ulo(q) + v) for v in range(uln(q)))
            @table(U_np(), U_np())
            def T4(v: Nat, u: Nat) -> Real:
                return sum(U_E(U_iid(v, 0), U_iid(u, 0), 0, hx) * sum(U_E(U_iid(v, 1), U_iid(u, 1), 1, hy) * sum(U_E(U_iid(v, 2), U_iid(u, 2), 2, hz) * T3(U_hid(v, u, hx, hy, hz)) for hz in range(U_pl(v, 2) + U_pl(u, 2) + 1)) for hy in range(U_pl(v, 1) + U_pl(u, 1) + 1)) for hx in range(U_pl(v, 0) + U_pl(u, 0) + 1))
            @table(uM, U_np())
            def T5(r: Nat, v: Nat) -> Real:
                return sum(uU(r, ulo(r) + u) * T4(v, ulo(r) + u) for u in range(uln(r)))
            return sum(sum(uU(s, ulo(s) + v) * T5(r, ulo(s) + v) for v in range(uln(s))) * (ug2(p, r, q, s) + (ug2(q, r, p, s) if q < p else 0)) for r in range(uM) for s in range(uM))
        return sum(cell(q) for q in range(p + 1))
    return sum(row(p) for p in range(uM))
assert all(0 < uW(i, i) for i in range(uM)) and 0 < unrm
assert all(ulo(p) + uln(p) <= U_np() and all((ulo(p) <= u and u < ulo(p) + uln(p)) or uU(p, u) == 0 for u in range(U_np())) for p in range(uM))
Eup = (Enuc * unrm + sum(uh(p, q) * ug1(p, q) for p in range(uM) for q in range(uM)) + uE2(0) / 2) / unrm

def O_np() -> Nat: ...
def O_sh(u: Nat) -> Nat: ...
def O_pl(u: Nat, k: Nat) -> Nat: ...
def O_ns() -> Nat: ...
def O_se(s: Nat) -> Real: ...
def O_sc(s: Nat) -> Nat: ...
def O_nh() -> Nat: ...
def O_ni() -> Nat: ...
def O_ish(i: Nat) -> Nat: ...
def O_ipw(i: Nat) -> Nat: ...
def O_iid(u: Nat, k: Nat) -> Nat: ...
def O_hs(h: Nat) -> Nat: ...
def O_ht(h: Nat, k: Nat) -> Nat: ...
def O_hoff(s: Nat, o: Nat) -> Nat: ...
def O_nsp() -> Nat: ...
def O_spa(s: Nat) -> Nat: ...
def O_spb(s: Nat) -> Nat: ...
def O_spi(s: Nat, t: Nat) -> Nat: ...
@table(O_ns())
def O_ex(s: Nat) -> Real:
    return O_se(s) if 0 < O_se(s) else 1
@table(O_nsp())
def O_pe(s: Nat) -> Real:
    return O_ex(O_spa(s)) + O_ex(O_spb(s))
@table(O_nsp(), 3)
def O_pc(s: Nat, k: Nat) -> Real:
    return (O_ex(O_spa(s)) * XN(O_sc(O_spa(s)), k) + O_ex(O_spb(s)) * XN(O_sc(O_spb(s)), k)) / O_pe(s)
@table(O_ni(), O_ni(), 3, 15)
def O_E(i: Nat, j: Nat, k: Nat, t: Nat) -> Real:
    return 0 if O_ipw(i) + O_ipw(j) < t else qm_product(O_ex(O_ish(i)), XN(O_sc(O_ish(i)), k), O_ipw(i), O_ex(O_ish(j)), XN(O_sc(O_ish(j)), k), O_ipw(j), t)
def O_hid(u: Nat, v: Nat, x: Nat, y: Nat, z: Nat) -> Nat:
    return O_hoff(O_spi(O_sh(u), O_sh(v)), x + y + z) + (y + z) * (y + z + 1) // 2 + z
assert all(O_ish(O_iid(u, k)) == O_sh(u) and O_ipw(O_iid(u, k)) == O_pl(u, k) for u in range(O_np()) for k in range(3))
assert all((O_spa(O_spi(O_sh(u), O_sh(v))) == O_sh(u) and O_spb(O_spi(O_sh(u), O_sh(v))) == O_sh(v)) or (O_spa(O_spi(O_sh(u), O_sh(v))) == O_sh(v) and O_spb(O_spi(O_sh(u), O_sh(v))) == O_sh(u)) for u in range(O_np()) for v in range(O_np()))
assert all(O_hs(O_hid(u, v, x, y, z)) == O_spi(O_sh(u), O_sh(v)) and O_ht(O_hid(u, v, x, y, z), 0) == x and O_ht(O_hid(u, v, x, y, z), 1) == y and O_ht(O_hid(u, v, x, y, z), 2) == z for u in range(O_np()) for v in range(O_np()) for x in range(O_pl(u, 0) + O_pl(v, 0) + 1) for y in range(O_pl(u, 1) + O_pl(v, 1) + 1) for z in range(O_pl(u, 2) + O_pl(v, 2) + 1))

def vn(c: Nat) -> Nat: ...
def vc(c: Nat, j: Nat) -> Real: ...
def vt(c: Nat, j: Nat) -> Real: ...
def rK() -> Nat: ...
def rx(i: Nat) -> Real: ...
def rh(c: Nat, l: Nat, i: Nat) -> Real: ...
def rnode(c: Nat, l: Nat, i: Nat) -> Nat: ...
def rcount(c: Nat) -> Nat: ...
@table(3, rK())
def vlo(c: Nat, i: Nat) -> Real:
    return sum(min(vc(c, j) * exp(-abs(vt(c, j)) * rx(i) ** 2), vc(c, j) * exp(-abs(vt(c, j)) * rx(i + 1) ** 2)) for j in range(vn(c)))
def rcell(a: Real, b: Real, g: Real, h: Real, v: Real) -> Real:
    return 2 * min(a ** 2 * v, b ** 2 * v) - max(g + g ** 2, h + h ** 2) - max(a * ((h - g) / (b - a)), b * ((h - g) / (b - a)))
def rend(c: Nat, l: Nat, i: Nat) -> Real:
    return -300 if rnode(c, l, i) == 1 else rh(c, l, i + 1)
assert rx(0) == 0 and all(0 <= rx(i) and rx(i) < rx(i + 1) for i in range(rK()))
assert all(0 <= rh(c, l, rK()) and all(0 <= real(l) * (real(l) + 1) + rcell(rx(i), rx(i + 1), rh(c, l, i), rend(c, l, i), vlo(c, i)) for i in range(rK())) for c in range(3) for l in range(7))
assert all(0 <= sum(vc(c, j) if vt(c, j) == 0 else -abs(vc(c, j)) * exp(-abs(vt(c, j)) * rx(rK()) ** 2) for j in range(vn(c))) for c in range(3))
assert all(rnode(c, 6, i) != 1 for c in range(3) for i in range(rK()))
assert all(sum((2 * l + 1) * sum(1 if rnode(c, l, i) == 1 else 0 for i in range(rK())) for l in range(6)) <= rcount(c) for c in range(3))

def ncore() -> Nat: ...
def nhc() -> Nat: ...
def mg() -> Nat: ...
def lup(u: Nat, k: Nat) -> Nat: ...
def ldn(u: Nat, k: Nat) -> Nat: ...
def gn(k: Nat) -> Nat: ...
def gix(k: Nat, e: Nat) -> Nat: ...
def gcf(k: Nat, e: Nat) -> Real: ...
def gd(k: Nat) -> Real: ...
def sv0(k: Nat, u: Nat) -> Real: ...
def theta(c: Nat) -> Real: ...
def delta() -> Real: ...
def mn(a: Nat) -> Nat:
    return vn(a) if a < 3 else 1
def mc(a: Nat, j: Nat) -> Real:
    return vc(a, j) if a < 3 else 1
def mxp(a: Nat, j: Nat) -> Real:
    return abs(vt(a, j)) if a < 3 else 0
def mfr(s: Real, t: Real) -> Real:
    return 0 if s + t == 0 else t / (s + t)
@table(4, 4, 40, 40)
def mK(a: Nat, b: Nat, i: Nat, j: Nat) -> Real:
    return mc(a, i) * mc(b, j) * exp(-(mxp(a, i) * mfr(mxp(a, i), mxp(b, j))) * dist2(a % 3, b % 3))
@table(4, 4, 40, 40, 3)
def mC(a: Nat, b: Nat, i: Nat, j: Nat, k: Nat) -> Real:
    return XN(a % 3, k) + mfr(mxp(a, i), mxp(b, j)) * (XN(b % 3, k) - XN(a % 3, k))
def hgi(h: Nat, p: Real, q: Real, x: Real, y: Real, z: Real) -> Real:
    w = p * q / (p + q)
    return sqrt(pi / (p + q)) ** 3 * (qm_gauss_derivative(O_ht(h, 0), w, x) * qm_gauss_derivative(O_ht(h, 1), w, y) * qm_gauss_derivative(O_ht(h, 2), w, z) * exp(-w * (x * x + y * y + z * z)))
def hv0(h: Nat, a: Nat, b: Nat) -> Real:
    return sum(mK(a, b, i, j) * hgi(h, O_pe(O_hs(h)), mxp(a, i) + mxp(b, j), O_pc(O_hs(h), 0) - mC(a, b, i, j, 0), O_pc(O_hs(h), 1) - mC(a, b, i, j, 1), O_pc(O_hs(h), 2) - mC(a, b, i, j, 2)) for i in range(mn(a)) for j in range(mn(b)))
def hv1(h: Nat, a: Nat, b: Nat, i: Nat, j: Nat) -> Real:
    return mK(a, b, i, j) * hgi(h, O_pe(O_hs(h)), mxp(a, i) + mxp(b, j), O_pc(O_hs(h), 0) - mC(a, b, i, j, 0), O_pc(O_hs(h), 1) - mC(a, b, i, j, 1), O_pc(O_hs(h), 2) - mC(a, b, i, j, 2))
def hv2(h: Nat, a: Nat, b: Nat) -> Real:
    return sum(2 * sum(hv1(h, a, a, i, j) for j in range(i)) + hv1(h, a, a, i, i) for i in range(mn(a))) if a == b else hv0(h, a, b)
@table(O_nh(), 4, 4)
def HV(h: Nat, a: Nat, b: Nat) -> Real:
    return (0 if O_ht(h, 1) % 2 == 1 else hv2(h, a, b)) if b <= a and (a == 3 or h < nhc()) else 0
natm = 3 * ncore() + O_np()
def am(i: Nat) -> Nat:
    return 0 if i < ncore() else 1 if i < 2 * ncore() else 2 if i < 3 * ncore() else 3
def au(i: Nat) -> Nat:
    return i - am(i) * ncore()
@table(natm, natm)
def AG0(i: Nat, j: Nat) -> Real:
    return sum(O_E(O_iid(au(i), 0), O_iid(au(j), 0), 0, hx) * sum(O_E(O_iid(au(i), 1), O_iid(au(j), 1), 1, hy) * sum(O_E(O_iid(au(i), 2), O_iid(au(j), 2), 2, hz) * HV(O_hid(au(i), au(j), hx, hy, hz), am(i), am(j)) for hz in range(O_pl(au(i), 2) + O_pl(au(j), 2) + 1)) for hy in range(O_pl(au(i), 1) + O_pl(au(j), 1) + 1)) for hx in range(O_pl(au(i), 0) + O_pl(au(j), 0) + 1)) if j <= i else 0
def AG(i: Nat, j: Nat) -> Real:
    return AG0(i, j) if j <= i else AG0(j, i)
def ypa(i: Nat) -> Nat: ...
def ypk(k: Nat) -> Nat: ...
def lcoef(u: Nat, k: Nat, w: Nat) -> Real:
    return (real(O_pl(u, k)) * (real(O_pl(u, k)) - 1) if ldn(u, k) == w else 0) - (2 * O_ex(O_sh(u)) * (2 * real(O_pl(u, k)) + 1) if u == w else 0) + (4 * O_ex(O_sh(u)) ** 2 if lup(u, k) == w else 0)
@table(O_np(), ncore())
def Lm(w: Nat, u: Nat) -> Real:
    return -sum(lcoef(u, k, w) for k in range(3)) / 2
@table(mg(), ncore())
def gu(k: Nat, u: Nat) -> Real:
    return sum(gcf(k, e) if gix(k, e) == u else 0 for e in range(gn(k)))
def goff(c: Nat) -> Nat:
    return sum(rcount(b) for b in range(c))
def gty(k: Nat) -> Nat:
    return 0 if k < goff(1) else 1 if k < goff(2) else 2 if k < goff(3) else 3
def gal(k: Nat, c: Nat) -> Real:
    return 1 if gty(k) == c else 0
@table(mg(), natm)
def gv(k: Nat, i: Nat) -> Real:
    return gal(k, am(i)) * gu(k, au(i)) if am(i) < 3 else sum(gal(k, c) for c in range(3)) * sum(Lm(au(i), u) * gu(k, u) for u in range(ncore())) + (gal(k, 3) * gu(k, au(i)) if au(i) < ncore() else 0)
def hv(k: Nat, i: Nat) -> Real:
    return theta(am(i)) * sv0(k, au(i)) if am(i) < 3 else sum(theta(c) for c in range(3)) * sum(Lm(au(i), u) * sv0(k, u) for u in range(ncore())) + (delta() * sv0(k, au(i)) if au(i) < ncore() else 0)
@table(mg(), ncore())
def Pg(k: Nat, u: Nat) -> Real:
    return sum(gv(k, i) * AG(3 * ncore() + u, i) for i in range(natm))
@table(mg(), mg())
def ipv(k: Nat, l: Nat) -> Real:
    return sum(sv0(l, u) * Pg(k, u) for u in range(ncore()))
@table(mg(), mg())
def ipu(k: Nat, l: Nat) -> Real:
    return sum(gu(l, u) * Pg(k, u) for u in range(ncore()))
@table(goff(3))
def gw(k: Nat) -> Real:
    return theta(gty(k)) / gd(k)
@table(mg(), natm)
def rv(k: Nat, i: Nat) -> Real:
    return hv(k, i) + sum(gw(l) * ipv(l, k) * gv(l, i) for l in range(goff(3))) - gv(k, i)
@table(mg(), natm)
def Pr(k: Nat, j: Nat) -> Real:
    return 2 * sum(rv(k, i) * AG0(j, i) for i in range(j)) + rv(k, j) * AG0(j, j) if ypk(k) == ypa(j) else 0
@table(mg(), ncore())
def Pc(k: Nat, u: Nat) -> Real:
    return sum(rv(k, i) * AG(3 * ncore() + u, i) for i in range(natm)) if ypk(k) == ypa(3 * ncore() + u) else 0
@table(mg(), mg())
def RR(k: Nat, l: Nat) -> Real:
    return sum(rv(l, j) * Pr(k, j) for j in range(natm))
@table(mg(), mg())
def G0(k: Nat, l: Nat) -> Real:
    return ipv(k, l) - sum(sv0(l, u) * Pc(k, u) for u in range(ncore())) + 1 / delta() * ((RR(k, l) + RR(l, k)) / 2)
assert ncore() <= O_np() and 0 < delta() and goff(3) <= mg()
assert all(O_hid(u, v, x, y, z) < nhc() for u in range(ncore()) for v in range(ncore()) for x in range(O_pl(u, 0) + O_pl(v, 0) + 1) for y in range(O_pl(u, 1) + O_pl(v, 1) + 1) for z in range(O_pl(u, 2) + O_pl(v, 2) + 1))
assert all(lup(u, k) < O_np() and ldn(u, k) < O_np() and O_sh(lup(u, k)) == O_sh(u) and O_sh(ldn(u, k)) == O_sh(u) and all(O_pl(lup(u, k), j) == (O_pl(u, k) + 2 if j == k else O_pl(u, j)) and O_pl(ldn(u, k), j) == (O_pl(u, k) - 2 if j == k else O_pl(u, j)) for j in range(3)) for u in range(ncore()) for k in range(3))
assert all(gix(k, e) < ncore() for k in range(mg()) for e in range(gn(k)))
assert all(0 <= theta(c) and all(0 < gd(goff(c) + i) for i in range(rcount(c))) and psd(rcount(c), lambda i, j: -ipu(goff(c) + i, goff(c) + j) - (gd(goff(c) + i) if i == j else 0)) for c in range(3))
assert all(ypa(i) == ypa(j) or AG(i, j) == 0 for i in range(natm) for j in range(natm))
assert all(ypk(k) == ypa(i) or rv(k, i) == 0 for k in range(mg()) for i in range(natm))

def kt(j: Nat) -> Real: ...
def kc(j: Nat) -> Real: ...
def kc0() -> Real: ...
def kf(c: Nat) -> Real: ...
knu = 0.3828125 ** 2
def KB(r: Real) -> Real:
    return kc0() + sum(abs(kc(j)) * (1 - exp(-abs(kt(j)) * r ** 2)) for j in range(12))
@table(330001)
def kmesh(i: Nat) -> Real:
    return 0 if i == 0 else 0.001 * (exp(0.00003 * i) - 1)
def kcut(c: Nat, r: Real) -> Real:
    return 0.00003 + abs(kf(c)) * (exp(0.03 * r ** 2) - 1) ** 3
assert 0 < kc0()
assert all(0 <= kmesh(i) and 1 <= exp(knu * kmesh(i) ** 2) * KB(kmesh(i)) * (1 / kmesh(i + 1) - erf(0.375 * kmesh(i + 1)) / kmesh(i + 1)) for i in range(328000))
assert 0 <= kmesh(328000) and 1 <= KB(kmesh(328000)) * (2 / sqrt(pi) * 0.003) * exp((knu - 0.378 ** 2) * kmesh(328000) ** 2)
assert all(1 <= kcut(0, i / 1000) * kcut(1, real(15019 - i) / 1000) for i in range(15020))
assert 7.51 <= sqrt(dist2(0, 1))
def kw(j: Nat) -> Real:
    return -abs(kc(j)) if j < 12 else kc0() + sum(abs(kc(i)) for i in range(12))
def kv(c: Nat, k: Nat) -> Real:
    return 1.00003 - abs(kf(c)) if k == 0 else 3 * abs(kf(c)) if k == 1 else -3 * abs(kf(c)) if k == 2 else abs(kf(c))
@table(2, 52)
def KC(c: Nat, t: Nat) -> Real:
    return kw(t // 4) * kv(c, t % 4)
def kx(j: Nat) -> Real:
    return (abs(kt(j)) if j < 12 else 0) - knu
@table(52)
def KT(t: Nat) -> Real:
    return kx(t // 4)
@table(52)
def KS(t: Nat) -> Real:
    return -0.03 * real(t % 4)

def A_M() -> Nat: ...
def A_Mb() -> Nat: ...
def A_o() -> Nat: ...
def A_par(p: Nat, k: Nat) -> Nat: ...
def A_c4(p: Nat, q: Nat) -> Nat:
    return (A_par(p, 0) + A_par(q, 0)) % 2 + 2 * ((A_par(p, 1) + A_par(q, 1)) % 2)
def A_c8(p: Nat, q: Nat) -> Nat:
    return A_c4(p, q) + 4 * ((A_par(p, 2) + A_par(q, 2)) % 2)
def A_ni() -> Nat: ...
def A_ie(i: Nat) -> Real: ...
def A_iw(i: Nat) -> Nat: ...
def A_ND() -> Nat: ...
def A_nd(c: Nat) -> Nat: ...
def A_it(c: Nat, d: Nat, k: Nat) -> Nat: ...
def A_did(u: Nat, v: Nat) -> Nat: ...
def A_NP() -> Nat: ...
def A_npr(c: Nat) -> Nat: ...
def A_pa(c: Nat, i: Nat) -> Nat: ...
def A_pb(c: Nat, i: Nat) -> Nat: ...
def A_ploc(p: Nat, q: Nat) -> Nat: ...
@table(A_ni(), A_ni(), 52)
def A_m1(i: Nat, j: Nat, t: Nat) -> Real:
    return gm2(A_iw(i), A_iw(j), A_ie(i) + KT(t) + KS(t), A_ie(j) + KT(t) + KS(t), KT(t) - KS(t))
def A_J0(i: Nat, j: Nat, k: Nat, l: Nat, m: Nat, n: Nat) -> Real:
    return sum(KC(0, t) * (A_m1(i, l, t) * A_m1(j, m, t) * A_m1(k, n, t)) for t in range(52))
@table(8, A_ND(), A_ND())
def A_J(c: Nat, d: Nat, e: Nat) -> Real:
    return A_J0(A_it(c, d, 0), A_it(c, d, 1), A_it(c, d, 2), A_it(c, e, 0), A_it(c, e, 1), A_it(c, e, 2)) if d < A_nd(c) and e < A_nd(c) else 0
@table(8, A_ND(), A_NP())
def A_H(c: Nat, d: Nat, i: Nat) -> Real:
    p = A_o() + A_pa(c, i)
    q = A_o() + A_pb(c, i)
    return sum(gcf(p, e) * sum(gcf(q, f) * A_J(c, d, A_did(gix(p, e), gix(q, f))) for f in range(gn(q))) for e in range(gn(p))) if d < A_nd(c) and i < A_npr(c) else 0
@table(8, A_NP(), A_NP())
def A_Uc(c: Nat, i: Nat, j: Nat) -> Real:
    p = A_o() + A_pa(c, i)
    q = A_o() + A_pb(c, i)
    return sum(gcf(p, e) * sum(gcf(q, f) * A_H(c, A_did(gix(p, e), gix(q, f)), j) for f in range(gn(q))) for e in range(gn(p))) if i < A_npr(c) and j <= i else 0
def A_U(p: Nat, q: Nat, r: Nat, s: Nat) -> Real:
    return A_Uc(A_c8(p, r), max(A_ploc(p, r), A_ploc(q, s)), min(A_ploc(p, r), A_ploc(q, s))) if A_c8(p, r) == A_c8(q, s) and p < A_Mb() and q < A_Mb() and r < A_Mb() and s < A_Mb() else 0
def A_NR() -> Nat: ...
def A_NW() -> Nat: ...
def A_st0(g: Nat) -> Nat: ...
def A_rk(g: Nat) -> Nat: ...
def A_ro(g: Nat) -> Nat: ...
def A_L(i: Nat) -> Real: ...
def A_Ls() -> Real: ...
def A_nt(t: Nat, p: Nat, q: Nat) -> Nat: ...
def A_co(t: Nat, p: Nat, q: Nat, a: Nat) -> Real: ...
def A_rw(t: Nat, p: Nat, q: Nat, a: Nat) -> Nat: ...
def A_d0(p: Nat) -> Real: ...
def A_x(p: Nat, q: Nat) -> Real: ...
def A_st(g: Nat) -> Nat:
    return min(g, A_st0(g))
@table(A_NR(), A_NW())
def A_Zt(g: Nat, j: Nat) -> Real:
    return A_Ls() ** 2 * sum(A_L(A_ro(g) + k) * A_L(A_ro(A_st(g) + j) + k) for k in range(A_rk(A_st(g)))) if A_st(g) + j <= g else 0
def A_Zg(g: Nat, h: Nat) -> Real:
    return (A_Zt(g, h - A_st(g)) if h <= g else A_Zt(h, g - A_st(h))) if A_st(g) == A_st(h) else 0
def A_Z(t: Nat, p: Nat, q: Nat, r: Nat, s: Nat) -> Real:
    return sum(A_co(t, p, q, a) * sum(A_co(t, r, s, b) * A_Zg(A_rw(t, p, q, a), A_rw(t, r, s, b)) for b in range(A_nt(t, r, s))) for a in range(A_nt(t, p, q))) if A_c4(p, q) == A_c4(r, s) else 0
def A_d(p: Nat) -> Real:
    return abs(A_d0(p))
def A_Y2(p: Nat, q: Nat, r: Nat, s: Nat) -> Real:
    return A_Z(0, p, q, r, s) + A_Z(1, p, r, s, q) - A_Z(2, p, r, s, q) - 2 * A_Z(2, p, s, r, q) - (A_d(p) if p == r and q == s else 0)
@table(A_M(), A_M())
def A_Sx(p: Nat, q: Nat) -> Real:
    return sum(A_Z(1, p, q, r, s) * A_x(r, s) for r in range(A_M()) for s in range(A_M()))
@table(A_M(), A_M())
def A_Y1(p: Nat, q: Nat) -> Real:
    return sum(A_Z(0, r, p, q, r) + A_Z(0, p, r, r, q) - 2 * A_Z(0, r, p, r, q) - 2 * A_Z(0, p, r, q, r) + A_Z(1, p, r, q, r) + 3 * A_Z(2, p, r, q, r) for r in range(A_M())) - 2 * A_Sx(p, q) + 13 * (A_d(p) if p == q else 0)
A_Y0 = sum(4 * A_Z(0, p, q, p, q) - 2 * A_Z(0, p, q, q, p) + A_x(p, q) * A_Sx(p, q) for p in range(A_M()) for q in range(A_M()))
def A_N() -> Nat: ...
def A_n(b: Nat) -> Nat: ...
def A_P(b: Nat, i: Nat) -> Nat: ...
def A_Q(b: Nat, i: Nat) -> Nat: ...
def A_lo(b: Nat, i: Nat) -> Nat: ...
def A_ln(b: Nat, i: Nat) -> Nat: ...
def A_bl(b: Nat, p: Nat, q: Nat) -> Nat: ...
def A_sg(b: Nat) -> Real:
    return 1 if b % 2 == 0 else -1
def A_Ys(p: Nat, q: Nat, r: Nat, s: Nat) -> Real:
    return 1 / 2 * (A_Y2(p, q, r, s) + A_Y2(q, p, s, r))
def A_I(p: Nat, q: Nat, r: Nat, s: Nat) -> Real:
    return 1 if p == r and q == s and p < A_Mb() and q < A_Mb() else 0
def A_mk(b: Nat, i: Nat) -> Real:
    return 1 if A_P(b, i) < A_Mb() and A_Q(b, i) < A_Mb() else 0
def A_nu(b: Nat, i: Nat) -> Real:
    return 2 if A_P(b, i) == A_Q(b, i) else 1
@table(8, A_N(), A_N())
def A_V(b: Nat, i: Nat, j: Nat) -> Real:
    return A_U(A_P(b, i), A_Q(b, i), A_P(b, j), A_Q(b, j)) + A_sg(b) * A_U(A_P(b, i), A_Q(b, i), A_Q(b, j), A_P(b, j)) + (1 - A_mk(b, j) if i == j else 0) if i < A_n(b) and j < A_n(b) else 0
@table(8, A_N(), A_N())
def A_Yr(b: Nat, i: Nat, j: Nat) -> Real:
    return A_Ys(A_P(b, i), A_Q(b, i), A_P(b, j), A_Q(b, j)) + A_sg(b) * A_Ys(A_P(b, i), A_Q(b, i), A_Q(b, j), A_P(b, j)) if i < A_n(b) and j < A_n(b) else 0
@table(8, A_N(), A_N())
def A_Yb(b: Nat, i: Nat, j: Nat) -> Real:
    return (A_Yr(b, i, j) + A_Yr(b, j, i)) / (2 * A_nu(b, i) * A_nu(b, j))
@table(8, A_N(), A_N())
def A_T(b: Nat, a: Nat, j: Nat) -> Real:
    o = A_lo(b, a)
    return sum(A_V(b, a, o + i) * A_Yb(b, j, o + i) for i in range(A_ln(b, a)))
def A_Om(b: Nat, a: Nat, c: Nat) -> Real:
    o = A_lo(b, c)
    return A_V(b, a, c) * A_mk(b, c) - sum(A_V(b, c, o + j) * A_T(b, a, o + j) for j in range(A_ln(b, c))) - (0.000000000000000000000000000001 if a == c else 0)
assert goff(3) <= A_o() and A_o() + A_M() <= mg() and A_Mb() <= A_M()
assert psd(2 * A_M(), lambda p, q: real(1 if p == q else 0) - real(1 if p % 2 == q % 2 else 0) * ipu(A_o() + p // 2, A_o() + q // 2))
assert all(0 < A_ie(j) + KT(t) + KS(t) and 0 < A_ie(i) + KT(t) + KS(t) - (KT(t) - KS(t)) * ((KT(t) - KS(t)) / (A_ie(j) + KT(t) + KS(t))) for i in range(A_ni()) for j in range(A_ni()) for t in range(52))
assert all(O_sc(O_sh(gix(A_o() + p, e))) == 0 and all(O_pl(gix(A_o() + p, e), k) % 2 == A_par(p, k) for k in range(3)) for p in range(A_Mb()) for e in range(gn(A_o() + p)))
def A_dd(p: Nat, e: Nat, q: Nat, f: Nat) -> Nat:
    return A_did(gix(A_o() + p, e), gix(A_o() + q, f))
assert all(A_dd(p, e, q, f) < A_nd(A_c8(p, q)) and all(A_it(A_c8(p, q), A_dd(p, e, q, f), k) < A_ni() and A_ie(A_it(A_c8(p, q), A_dd(p, e, q, f), k)) == O_ex(O_sh(gix(A_o() + p, e))) + O_ex(O_sh(gix(A_o() + q, f))) and A_iw(A_it(A_c8(p, q), A_dd(p, e, q, f), k)) == O_pl(gix(A_o() + p, e), k) + O_pl(gix(A_o() + q, f), k) for k in range(3)) for p in range(A_Mb()) for q in range(A_Mb()) for e in range(gn(A_o() + p)) for f in range(gn(A_o() + q)))
assert all(A_ploc(p, q) == A_ploc(q, p) and A_ploc(p, q) < A_npr(A_c8(p, q)) and (p < q or (A_pa(A_c8(p, q), A_ploc(p, q)) == p and A_pb(A_c8(p, q), A_ploc(p, q)) == q)) for p in range(A_Mb()) for q in range(A_Mb()))
assert all(A_P(b, i) < A_M() and A_Q(b, i) < A_M() and A_c4(A_P(b, i), A_Q(b, i)) == b // 2 for b in range(8) for i in range(A_n(b)))
assert all((p == q and e == 1) or (A_bl(e, p, q) < A_n(2 * A_c4(p, q) + e) and A_P(2 * A_c4(p, q) + e, A_bl(e, p, q)) == p and A_Q(2 * A_c4(p, q) + e, A_bl(e, p, q)) == q) for p in range(A_M()) for q in range(p + 1) for e in range(2))
assert all(A_lo(b, i) + A_ln(b, i) <= A_n(b) and all((A_lo(b, i) <= k and k < A_lo(b, i) + A_ln(b, i)) or A_V(b, i, k) == 0 for k in range(A_n(b))) for b in range(8) for i in range(A_n(b)))
assert all(A_I(A_P(b, i), A_Q(b, i), A_P(b, j), A_Q(b, j)) + A_sg(b) * A_I(A_P(b, i), A_Q(b, i), A_Q(b, j), A_P(b, j)) == (A_mk(b, i) * A_nu(b, i) if i == j else 0) for b in range(8) for i in range(A_n(b)) for j in range(A_n(b)))
assert all(psd(A_n(b), lambda a, c: 0 if a < c else A_Om(b, a, c) if a == c else 2 * A_Om(b, a, c)) for b in range(8))

def B_M() -> Nat: ...
def B_Mb() -> Nat: ...
def B_o() -> Nat: ...
def B_par(p: Nat, k: Nat) -> Nat: ...
def B_c4(p: Nat, q: Nat) -> Nat:
    return (B_par(p, 0) + B_par(q, 0)) % 2 + 2 * ((B_par(p, 1) + B_par(q, 1)) % 2)
def B_c8(p: Nat, q: Nat) -> Nat:
    return B_c4(p, q) + 4 * ((B_par(p, 2) + B_par(q, 2)) % 2)
def B_ni() -> Nat: ...
def B_ie(i: Nat) -> Real: ...
def B_iw(i: Nat) -> Nat: ...
def B_ND() -> Nat: ...
def B_nd(c: Nat) -> Nat: ...
def B_it(c: Nat, d: Nat, k: Nat) -> Nat: ...
def B_did(u: Nat, v: Nat) -> Nat: ...
def B_NP() -> Nat: ...
def B_npr(c: Nat) -> Nat: ...
def B_pa(c: Nat, i: Nat) -> Nat: ...
def B_pb(c: Nat, i: Nat) -> Nat: ...
def B_ploc(p: Nat, q: Nat) -> Nat: ...
@table(B_ni(), B_ni(), 52)
def B_m1(i: Nat, j: Nat, t: Nat) -> Real:
    return gm2(B_iw(i), B_iw(j), B_ie(i) + KT(t) + KS(t), B_ie(j) + KT(t) + KS(t), KT(t) - KS(t))
def B_J0(i: Nat, j: Nat, k: Nat, l: Nat, m: Nat, n: Nat) -> Real:
    return sum(KC(1, t) * (B_m1(i, l, t) * B_m1(j, m, t) * B_m1(k, n, t)) for t in range(52))
@table(8, B_ND(), B_ND())
def B_J(c: Nat, d: Nat, e: Nat) -> Real:
    return B_J0(B_it(c, d, 0), B_it(c, d, 1), B_it(c, d, 2), B_it(c, e, 0), B_it(c, e, 1), B_it(c, e, 2)) if d < B_nd(c) and e < B_nd(c) else 0
@table(8, B_ND(), B_NP())
def B_H(c: Nat, d: Nat, i: Nat) -> Real:
    p = B_o() + B_pa(c, i)
    q = B_o() + B_pb(c, i)
    return sum(gcf(p, e) * sum(gcf(q, f) * B_J(c, d, B_did(gix(p, e), gix(q, f))) for f in range(gn(q))) for e in range(gn(p))) if d < B_nd(c) and i < B_npr(c) else 0
@table(8, B_NP(), B_NP())
def B_Uc(c: Nat, i: Nat, j: Nat) -> Real:
    p = B_o() + B_pa(c, i)
    q = B_o() + B_pb(c, i)
    return sum(gcf(p, e) * sum(gcf(q, f) * B_H(c, B_did(gix(p, e), gix(q, f)), j) for f in range(gn(q))) for e in range(gn(p))) if i < B_npr(c) and j <= i else 0
def B_U(p: Nat, q: Nat, r: Nat, s: Nat) -> Real:
    return B_Uc(B_c8(p, r), max(B_ploc(p, r), B_ploc(q, s)), min(B_ploc(p, r), B_ploc(q, s))) if B_c8(p, r) == B_c8(q, s) and p < B_Mb() and q < B_Mb() and r < B_Mb() and s < B_Mb() else 0
def B_NR() -> Nat: ...
def B_NW() -> Nat: ...
def B_st0(g: Nat) -> Nat: ...
def B_rk(g: Nat) -> Nat: ...
def B_ro(g: Nat) -> Nat: ...
def B_L(i: Nat) -> Real: ...
def B_Ls() -> Real: ...
def B_nt(t: Nat, p: Nat, q: Nat) -> Nat: ...
def B_co(t: Nat, p: Nat, q: Nat, a: Nat) -> Real: ...
def B_rw(t: Nat, p: Nat, q: Nat, a: Nat) -> Nat: ...
def B_d0(p: Nat) -> Real: ...
def B_x(p: Nat, q: Nat) -> Real: ...
def B_st(g: Nat) -> Nat:
    return min(g, B_st0(g))
@table(B_NR(), B_NW())
def B_Zt(g: Nat, j: Nat) -> Real:
    return B_Ls() ** 2 * sum(B_L(B_ro(g) + k) * B_L(B_ro(B_st(g) + j) + k) for k in range(B_rk(B_st(g)))) if B_st(g) + j <= g else 0
def B_Zg(g: Nat, h: Nat) -> Real:
    return (B_Zt(g, h - B_st(g)) if h <= g else B_Zt(h, g - B_st(h))) if B_st(g) == B_st(h) else 0
def B_Z(t: Nat, p: Nat, q: Nat, r: Nat, s: Nat) -> Real:
    return sum(B_co(t, p, q, a) * sum(B_co(t, r, s, b) * B_Zg(B_rw(t, p, q, a), B_rw(t, r, s, b)) for b in range(B_nt(t, r, s))) for a in range(B_nt(t, p, q))) if B_c4(p, q) == B_c4(r, s) else 0
def B_d(p: Nat) -> Real:
    return abs(B_d0(p))
def B_Y2(p: Nat, q: Nat, r: Nat, s: Nat) -> Real:
    return B_Z(0, p, q, r, s) + B_Z(1, p, r, s, q) - B_Z(2, p, r, s, q) - 2 * B_Z(2, p, s, r, q) - (B_d(p) if p == r and q == s else 0)
@table(B_M(), B_M())
def B_Sx(p: Nat, q: Nat) -> Real:
    return sum(B_Z(1, p, q, r, s) * B_x(r, s) for r in range(B_M()) for s in range(B_M()))
@table(B_M(), B_M())
def B_Y1(p: Nat, q: Nat) -> Real:
    return sum(B_Z(0, r, p, q, r) + B_Z(0, p, r, r, q) - 2 * B_Z(0, r, p, r, q) - 2 * B_Z(0, p, r, q, r) + B_Z(1, p, r, q, r) + 3 * B_Z(2, p, r, q, r) for r in range(B_M())) - 2 * B_Sx(p, q) + 13 * (B_d(p) if p == q else 0)
B_Y0 = sum(4 * B_Z(0, p, q, p, q) - 2 * B_Z(0, p, q, q, p) + B_x(p, q) * B_Sx(p, q) for p in range(B_M()) for q in range(B_M()))
def B_N() -> Nat: ...
def B_n(b: Nat) -> Nat: ...
def B_P(b: Nat, i: Nat) -> Nat: ...
def B_Q(b: Nat, i: Nat) -> Nat: ...
def B_lo(b: Nat, i: Nat) -> Nat: ...
def B_ln(b: Nat, i: Nat) -> Nat: ...
def B_bl(b: Nat, p: Nat, q: Nat) -> Nat: ...
def B_sg(b: Nat) -> Real:
    return 1 if b % 2 == 0 else -1
def B_Ys(p: Nat, q: Nat, r: Nat, s: Nat) -> Real:
    return 1 / 2 * (B_Y2(p, q, r, s) + B_Y2(q, p, s, r))
def B_I(p: Nat, q: Nat, r: Nat, s: Nat) -> Real:
    return 1 if p == r and q == s and p < B_Mb() and q < B_Mb() else 0
def B_mk(b: Nat, i: Nat) -> Real:
    return 1 if B_P(b, i) < B_Mb() and B_Q(b, i) < B_Mb() else 0
def B_nu(b: Nat, i: Nat) -> Real:
    return 2 if B_P(b, i) == B_Q(b, i) else 1
@table(8, B_N(), B_N())
def B_V(b: Nat, i: Nat, j: Nat) -> Real:
    return B_U(B_P(b, i), B_Q(b, i), B_P(b, j), B_Q(b, j)) + B_sg(b) * B_U(B_P(b, i), B_Q(b, i), B_Q(b, j), B_P(b, j)) + (1 - B_mk(b, j) if i == j else 0) if i < B_n(b) and j < B_n(b) else 0
@table(8, B_N(), B_N())
def B_Yr(b: Nat, i: Nat, j: Nat) -> Real:
    return B_Ys(B_P(b, i), B_Q(b, i), B_P(b, j), B_Q(b, j)) + B_sg(b) * B_Ys(B_P(b, i), B_Q(b, i), B_Q(b, j), B_P(b, j)) if i < B_n(b) and j < B_n(b) else 0
@table(8, B_N(), B_N())
def B_Yb(b: Nat, i: Nat, j: Nat) -> Real:
    return (B_Yr(b, i, j) + B_Yr(b, j, i)) / (2 * B_nu(b, i) * B_nu(b, j))
@table(8, B_N(), B_N())
def B_T(b: Nat, a: Nat, j: Nat) -> Real:
    o = B_lo(b, a)
    return sum(B_V(b, a, o + i) * B_Yb(b, j, o + i) for i in range(B_ln(b, a)))
def B_Om(b: Nat, a: Nat, c: Nat) -> Real:
    o = B_lo(b, c)
    return B_V(b, a, c) * B_mk(b, c) - sum(B_V(b, c, o + j) * B_T(b, a, o + j) for j in range(B_ln(b, c))) - (0.000000000000000000000000000001 if a == c else 0)
assert goff(3) <= B_o() and B_o() + B_M() <= mg() and B_Mb() <= B_M()
assert psd(2 * B_M(), lambda p, q: real(1 if p == q else 0) - real(1 if p % 2 == q % 2 else 0) * ipu(B_o() + p // 2, B_o() + q // 2))
assert all(0 < B_ie(j) + KT(t) + KS(t) and 0 < B_ie(i) + KT(t) + KS(t) - (KT(t) - KS(t)) * ((KT(t) - KS(t)) / (B_ie(j) + KT(t) + KS(t))) for i in range(B_ni()) for j in range(B_ni()) for t in range(52))
assert all(O_sc(O_sh(gix(B_o() + p, e))) == 1 and all(O_pl(gix(B_o() + p, e), k) % 2 == B_par(p, k) for k in range(3)) for p in range(B_Mb()) for e in range(gn(B_o() + p)))
def B_dd(p: Nat, e: Nat, q: Nat, f: Nat) -> Nat:
    return B_did(gix(B_o() + p, e), gix(B_o() + q, f))
assert all(B_dd(p, e, q, f) < B_nd(B_c8(p, q)) and all(B_it(B_c8(p, q), B_dd(p, e, q, f), k) < B_ni() and B_ie(B_it(B_c8(p, q), B_dd(p, e, q, f), k)) == O_ex(O_sh(gix(B_o() + p, e))) + O_ex(O_sh(gix(B_o() + q, f))) and B_iw(B_it(B_c8(p, q), B_dd(p, e, q, f), k)) == O_pl(gix(B_o() + p, e), k) + O_pl(gix(B_o() + q, f), k) for k in range(3)) for p in range(B_Mb()) for q in range(B_Mb()) for e in range(gn(B_o() + p)) for f in range(gn(B_o() + q)))
assert all(B_ploc(p, q) == B_ploc(q, p) and B_ploc(p, q) < B_npr(B_c8(p, q)) and (p < q or (B_pa(B_c8(p, q), B_ploc(p, q)) == p and B_pb(B_c8(p, q), B_ploc(p, q)) == q)) for p in range(B_Mb()) for q in range(B_Mb()))
assert all(B_P(b, i) < B_M() and B_Q(b, i) < B_M() and B_c4(B_P(b, i), B_Q(b, i)) == b // 2 for b in range(8) for i in range(B_n(b)))
assert all((p == q and e == 1) or (B_bl(e, p, q) < B_n(2 * B_c4(p, q) + e) and B_P(2 * B_c4(p, q) + e, B_bl(e, p, q)) == p and B_Q(2 * B_c4(p, q) + e, B_bl(e, p, q)) == q) for p in range(B_M()) for q in range(p + 1) for e in range(2))
assert all(B_lo(b, i) + B_ln(b, i) <= B_n(b) and all((B_lo(b, i) <= k and k < B_lo(b, i) + B_ln(b, i)) or B_V(b, i, k) == 0 for k in range(B_n(b))) for b in range(8) for i in range(B_n(b)))
assert all(B_I(B_P(b, i), B_Q(b, i), B_P(b, j), B_Q(b, j)) + B_sg(b) * B_I(B_P(b, i), B_Q(b, i), B_Q(b, j), B_P(b, j)) == (B_mk(b, i) * B_nu(b, i) if i == j else 0) for b in range(8) for i in range(B_n(b)) for j in range(B_n(b)))
assert all(psd(B_n(b), lambda a, c: 0 if a < c else B_Om(b, a, c) if a == c else 2 * B_Om(b, a, c)) for b in range(8))

def clq(a: Nat) -> Real: ...
def clv(a: Nat) -> Real: ...
def hardyY(c: Nat) -> Real: ...
def shiftK(c: Nat) -> Real: ...
def pmesh(i: Nat) -> Real: ...
def pK() -> Nat: ...
def Ln() -> Nat: ...
def Lo(k: Nat, a: Nat) -> Real: ...
def cmu(a: Nat) -> Real:
    return 1 / sqrt(32 / 9 + clv(a))
def PP(c: Nat, r: Real, R: Real, k: Nat) -> Real:
    return qm_below_poles(hardyY(c), -Zn(c), 6, r, R, k) + sum(qm_below_soft(clq(c * 4 + a), cmu(c * 4 + a), 6, r, R, k) for a in range(4)) + sum(qm_below_gaussian(-(theta(c) * vc(c, j)), abs(vt(c, j)), 6, r, R, k) for j in range(vn(c)))
def csoft(m: Real, r: Real) -> Real:
    return 2 * m / sqrt(pi) * boys(0, m ** 2 * r ** 2)
Ecl = sum(clq(a) * csoft(1 / sqrt(clv(a) + clv(b)), sqrt(dist2(a // 4, b // 4))) * clq(b) for a in range(12) for b in range(12))
morb = A_M() + B_M()
@table(morb, morb)
def MO(k: Nat, l: Nat) -> Real:
    return sum(Lo(k, a) * Lo(l, a) for a in range(Ln()))
def YO(k: Nat, l: Nat) -> Real:
    return (A_Y1(k, l) if k < A_M() and l < A_M() else B_Y1(k - A_M(), l - A_M()) if A_M() <= k and A_M() <= l else 0) / 2 - MO(k, l)
@table(mg(), mg())
def YY(k: Nat, l: Nat) -> Real:
    return (gw(k) if k == l else 0) if k < goff(3) else YO(k - goff(3), l - goff(3)) if goff(3) <= l else 0
def GS(k: Nat, l: Nat) -> Real:
    return 1 / 2 * (G0(k, l) + G0(l, k))
@table(mg(), mg())
def GY(a: Nat, j: Nat) -> Real:
    return sum(GS(a, i) * YY(i, j) for i in range(mg()))
assert A_o() == goff(3) and B_o() == goff(3) + A_M() and mg() == goff(3) + morb
assert 0 < pK() and pmesh(0) == 0 and pmesh(pK()) == 0
assert all(0 < hardyY(c) and all(shiftK(c) <= PP(c, pmesh(i), pmesh(i + 1), 0) + sum(min(0, PP(c, pmesh(i), pmesh(i + 1), k + 1)) for k in range(6)) for i in range(pK())) for c in range(3))
assert sum(theta(c) + 8 * hardyY(c) for c in range(3)) <= 1
assert all(0 < clv(a) for a in range(12))
assert psd(mg(), lambda a, b: GS(a, b) - sum(GY(a, j) * GS(b, j) for j in range(mg())) - (0.000000000000000000000000000001 if a == b else 0))
elev = sum(shiftK(c) for c in range(3)) - delta()
Elow = 14 * (elev - 1 / sqrt(2 * pi * (32 / 9))) - 2 * sum(MO(a, b) * ipu(goff(3) + a, goff(3) + b) for a in range(morb) for b in range(morb)) - Ecl / 2 - (A_Y0 + B_Y0) / 2 + Enuc

assert show(Eup) < -115.0253
assert -116.1685 <= show(Elow)
```

The certificate's arrays, by value or by size: O_np = 3647; O_sh: 3647; O_pl: 3647 × 3; O_ns = 171; O_se: 171; O_sc: 171; O_nh = 1496580; O_ni = 589; O_ish: 589; O_ipw: 589; O_iid: 3647 × 3; O_hs: 1496580; O_ht: 1496580 × 3; O_hoff: 14706 × 13; O_nsp = 14706; O_spa: 14706; O_spb: 14706; O_spi: 171 × 171; nhc = 278996; ncore = 1250; lup: 1250 × 3; ldn: 1250 × 3; mg = 243; gn: 243; gix: 243 × 502; gcf: 243 × 502; gd: 90; sv0: 243 × 1250; theta = [0.24998799999899998, 0.629959999999, 0.11998499999899999]; delta = 0.04144514418949279; vn = [23, 28, 14]; vc: 3 × 40; vt: 3 × 40; rK = 10950; rx: 10951; rh: 3 × 7 × 10951; rnode: 3 × 7 × 10950; rcount = [46, 30, 14]; clq: 12; clv: 12; hardyY = [1.5e-06, 5e-06, 1.875e-06]; shiftK = [-0.00602, -0.00602, -0.006524855810507204]; pmesh: 16586; pK = 16585; Ln = 7; Lo: 153 × 7; kt = [0.004, 0.04, 0.15, 0.42, 1.1, 2.9, 7.8, 22.0, 66.0, 220.0, 900.0, 5500.0]; kc: 12; kc0 = 0.004204227325374276; kf = [0.007095437809875881, 0.020817199021191203]; A_M = 60; A_Mb = 56; A_par: 60 × 3; A_NR = 5780; A_NW = 768; A_st0: 5780; A_rk: 5780; A_ro: 5780; A_L: 754428; A_Ls = 1.9073486328125e-06; A_nt: 3 × 60 × 60; A_co: 3 × 60 × 60 × 4; A_rw: 3 × 60 × 60 × 4; A_x: 60 × 60; A_N = 582; A_n = [582, 522, 448, 448, 448, 448, 352, 352]; A_P: 8 × 582; A_Q: 8 × 582; A_lo: 8 × 582; A_ln: 8 × 582; A_bl: 2 × 60 × 60; A_d0: 60; A_NP = 288; A_npr = [288, 215, 215, 175, 215, 175, 175, 138]; A_pa: 8 × 288; A_pb: 8 × 288; A_ploc: 56 × 56; A_o = 90; A_ni = 354; A_ie: 354; ….

The calls to `show` printed:

```text
[-115.0253990056059231916832 +/- 1.94e-23]
[-116.1684812437310470251310 +/- 7.48e-24]
```

## Proof

Comments that start with `-->` or `/->` are Lean's own output: what is new in the first goal and its hypotheses before the next tactic, apart from very long entries. In them, … is a subterm that hasn't changed since that goal or hypothesis was last shown.

```lean
-- Left out here: 1366 repetitive declarations (Config, unit, unitOf, …, minorant_poles).
section
noncomputable section
namespace Sos
open QM Finset Numerics Real
def RN (c : ℕ) : Space := !₂[XN c 0, XN c 1, XN c 2]
theorem RN_ap (c) (k : Fin 3) : RN c k = XN c k := by fin_cases k <;> rfl
theorem RN_dist (a b) : ‖RN a - RN b‖ = √(dist2 a b) := by
  rw [EuclideanSpace.norm_eq, dist2, sum_range]; /-> ⊢ √(∑ i, ‖(RN a - RN b).ofLp i‖ ^ 2) = √(∑ i, (XN a ↑i - XN b ↑i) ^ 2) -/ simp [RN_ap]
theorem quantity_eq : quantity = (molecule 14 7 (nucleiOf 3 Zn XN)).groundEnergy := by
  have h : rco ^ 2 + rsi ^ 2 = 1 := by norm_num [rco, rsi]
  let L : Space →ₗᵢ[ℝ] Space := ⟨⟨⟨fun x => !₂[rco * x 1 - rsi * x 0, x 2, rco * x 0 + rsi * x 1],
    fun x y => by ext k; fin_cases k <;> simp <;> ring⟩, fun c x => by ext k; fin_cases k <;> simp <;> ring⟩, fun x => by
      --> x : Space
      --> ⊢ ‖{ toFun := fun x => !₂[rco * x.ofLp 1 - rsi * x.ofLp 0, x.ofLp 2, rco * x.ofLp 0 + rsi * x.ofLp 1], map_add' := ⋯, map_smul' := ⋯ } x‖ = ‖x‖
      simp [EuclideanSpace.norm_eq, Fin.sum_univ_three]; congr 1; /-> ⊢ (rco * x.ofLp 1 - rsi * x.ofLp 0) ^ 2 + x.ofLp 2 ^ 2 + (rco * x.ofLp 0 + rsi * x.ofLp 1) ^ 2 = x.ofLp 0 ^ 2 + x.ofLp 1 ^ 2 + x.ofLp 2 ^ 2 -/ linear_combination (x 0 ^ 2 + x 1 ^ 2) * h⟩
  rw [quantity, ← groundEnergy_rigid (L.toLinearIsometryEquiv rfl) 0]
  --> ⊢ (molecule 14 7 (List.map (fun n => (n.1, (L.toLinearIsometryEquiv ⋯) n.2 + 0)) nuclei)).groundEnergy = …
  congr 2
  --> ⊢ List.map (fun n => (n.1, (L.toLinearIsometryEquiv ⋯) n.2 + 0)) nuclei = nucleiOf 3 Zn XN
  simp [nuclei, nucleiOf, List.range_succ, Zn, XN, X0, L]
theorem mom_int {a : ℝ} (ha : 0 < a) (i : ℕ) : Integrable fun x : ℝ => x ^ i * exp (-a * x ^ 2) := by
  simpa using integrable_rpow_mul_exp_neg_mul_sq ha (s := i) (by linarith [i.cast_nonneg (α := ℝ)])
theorem mom_eq {a : ℝ} (ha : 0 < a) (i : ℕ) : ∫ x : ℝ, x ^ i * exp (-a * x ^ 2) = mom i a * √(π / a) := by
  induction i using Nat.strong_induction_on with | _ i ih => ?_
  --> ih : ∀ m < i, ∫ (x : ℝ), x ^ m * rexp (-a * x ^ 2) = mom m a * √(π / a)
  rw [mom]
  --> ⊢ … = (if i = 0 then 1 else if i = 1 then 0 else ↑(i - 1) / (2 * a) * mom (i - 2) a) * √(π / a)
  rcases i with _ | i
  --> ih : ∀ m < 0, ∫ (x : ℝ), x ^ m * rexp (-a * x ^ 2) = mom m a * √(π / a)
  --> ⊢ ∫ (x : ℝ), x ^ 0 * rexp (-a * x ^ 2) = (if 0 = 0 then 1 else if 0 = 1 then 0 else ↑(0 - 1) / (2 * a) * mom (0 - 2) a) * √(π / a)
  · simpa using integral_gaussian a
  --> ih : ∀ m < i + 1, ∫ (x : ℝ), x ^ m * rexp (-a * x ^ 2) = mom m a * √(π / a)
  --> ⊢ ∫ (x : ℝ), x ^ (i + 1) * rexp (-a * x ^ 2) = (if i + 1 = 0 then 1 else if i + 1 = 1 then 0 else ↑(i + 1 - 1) / (2 * a) * mom (i + 1 - 2) a) * √(π / a)
  have := integral_eq_zero_of_hasDerivAt_of_integrable (f' := fun x : ℝ => i * (x ^ (i-1) * exp (-a * x ^ 2)) - 2 * a * (x ^ (i+1) * exp (-a * x ^ 2)))
    (fun x => by simpa [Gaussian.line, Gaussian.line'] using (show HasDerivAt (fun x => Gaussian.line a 0 i x) _ x from Gaussian.hasDerivAt_line x))
    (((mom_int ha _).const_mul _).sub ((mom_int ha _).const_mul _)) (mom_int ha i)
  --> this : ∫ (x : ℝ), ↑i * (x ^ (i - 1) * rexp (-a * x ^ 2)) - 2 * a * (x ^ (i + 1) * rexp (-a * x ^ 2)) = 0
  rw [integral_sub ((mom_int ha _).const_mul _) ((mom_int ha _).const_mul _), integral_const_mul, integral_const_mul, ih (i-1) (by omega)] at this
  --> this : ↑i * (mom (i - 1) a * √(π / a)) - 2 * a * ∫ (a_1 : ℝ), a_1 ^ (i + 1) * rexp (-a * a_1 ^ 2) = 0
  generalize ∫ x : ℝ, x ^ (i+1) * exp (-a * x ^ 2) = I at *
  --> I : ℝ;  this : ↑i * (mom (i - 1) a * √(π / a)) - 2 * a * I = 0
  --> ⊢ I = (if i + 1 = 0 then 1 else if i + 1 = 1 then 0 else ↑(i + 1 - 1) / (2 * a) * mom (i + 1 - 2) a) * √(π / a)
  generalize √(π / a) = s at *
  --> s : ℝ;  ih : ∀ m < i + 1, ∫ (x : ℝ), x ^ m * rexp (-a * x ^ 2) = mom m a * s
  --> this : ↑i * (mom (i - 1) a * s) - 2 * a * I = 0
  --> ⊢ I = (if i + 1 = 0 then 1 else if i + 1 = 1 then 0 else ↑(i + 1 - 1) / (2 * a) * mom (i + 1 - 2) a) * s
  rcases i with _ | i
  --> ih : ∀ m < 0 + 1, ∫ (x : ℝ), x ^ m * rexp (-a * x ^ 2) = mom m a * s
  --> this : ↑0 * (mom (0 - 1) a * s) - 2 * a * I = 0
  --> ⊢ I = (if 0 + 1 = 0 then 1 else if 0 + 1 = 1 then 0 else ↑(0 + 1 - 1) / (2 * a) * mom (0 + 1 - 2) a) * s
  · simpa [ha.ne'] using this
  --> ih : ∀ m < i + 1 + 1, ∫ (x : ℝ), x ^ m * rexp (-a * x ^ 2) = mom m a * s
  --> this : ↑(i + 1) * (mom (i + 1 - 1) a * s) - 2 * a * I = 0
  --> ⊢ I = (if i + 1 + 1 = 0 then 1 else if i + 1 + 1 = 1 then 0 else ↑(i + 1 + 1 - 1) / (2 * a) * mom (i + 1 + 1 - 2) a) * s
  simp at this ⊢; field_simp; /-> this : (↑i + 1) * (mom i a * s) - 2 * a * I = 0  ⊢ I * 2 * a = (↑i + 1) * mom i a * s -/ linarith
theorem mom_odd (a) (i : ℕ) (h : i % 2 = 1) : mom i a = 0 := by
  induction i using Nat.strong_induction_on with | _ i ih => ?_
  --> ih : ∀ m < i, m % 2 = 1 → mom m a = 0
  rw [mom]; split_ifs; omega; rfl; /-> h✝¹ : ¬i = 0;  h✝ : ¬i = 1  ⊢ ↑(i - 1) / (2 * a) * mom (i - 2) a = 0 -/ rw [ih _ (by omega) (by omega), mul_zero]
def HI {X : Type} [MeasureSpace X] (f : X → ℝ) (v : ℝ) := Integrable f ∧ ∫ x, f x = v
section
variable {X Y : Type} [MeasureSpace X] [MeasureSpace Y] {f g : X → ℝ} {v w : ℝ}
theorem HI.cg (h : HI f v) (e : ∀ x, f x = g x) (e' : v = w) : HI g w := funext e ▸ e' ▸ h
theorem HI.lin (n : ℕ) (c : ℕ → ℝ) {f : ℕ → X → ℝ} {v : ℕ → ℝ} (h : ∀ i < n, HI (f i) (v i)) :
    HI (fun x => ∑ i ∈ range n, c i * f i x) (∑ i ∈ range n, c i * v i) := …  -- left out, as it's much like another proof
theorem HI.comp (h : HI f v) {T : Y → X} (m : MeasurePreserving T) : HI (fun y => f (T y)) v :=
  ⟨m.integrable_comp_of_integrable h.1, by rw [← integral_map m.aemeasurable (by rw [m.map_eq]; exact h.1.1), m.map_eq, h.2]⟩
end
theorem gm2_eq {A B C : ℝ} (hB : 0 < B) (hD : 0 < A - C * (C / B)) (i j : ℕ) :
    HI (fun z : ℝ × ℝ => z.1 ^ i * z.2 ^ j * exp (-A * z.1 ^ 2 - B * z.2 ^ 2 + 2 * C * z.1 * z.2)) (gm2 i j A B C) := by
  have m : MeasurePreserving (fun z : ℝ × ℝ => (z.1, z.2 - C / B * z.1)) :=
    (MeasurePreserving.id volume).skew_product (g := fun x y : ℝ => y - C / B * x) (by fun_prop) (.of_forall fun x => (measurePreserving_sub_right volume _).map_eq)
  have b (i k) : HI (fun z : ℝ × ℝ => (z.1 ^ i * exp (-(A - C * (C / B)) * z.1 ^ 2)) * (z.2 ^ k * exp (-B * z.2 ^ 2))) _ :=
    ⟨(mom_int hD i).mul_prod (mom_int hB k), (integral_prod_mul _ _).trans (congrArg₂ _ (mom_eq hD i) (mom_eq hB k))⟩
  --> b : ∀ (i k : ℕ), HI (fun z => z.1 ^ i * rexp (-(A - C * (C / B)) * z.1 ^ 2) * (z.2 ^ k * rexp (-B * z.2 ^ 2))) (mom i (A - C * (C / B)) * √(π / (A - C * (C / B))) * (mom k B * √(π / B)))
  refine ((HI.lin (j+1) (fun k => j.choose k * (C/B) ^ (j-k)) fun k _ => b (i + (j-k)) k).comp m).cg (fun ⟨x,y⟩ => ?_) ?_
  --> x✝ : ℝ × ℝ;  x y : ℝ
  --> ⊢ ∑ i_1 ∈ range (j + 1), ↑(j.choose i_1) * (C / B) ^ (j - i_1) * (((x, y).1, (x, y).2 - C / B * (x, y).1).1 ^ (i + (j - i_1)) * rexp (-(A - C * (C / B)) * ((x, y).1, (x, y).2 - C / B * (x, y).1).1 ^ 2) * (((x, y).1, (x, y).2 - C / B * (x, y).1).2 ^ i_1 * rexp (-B * ((x, y).1, (x, y).2 - C / B * (x, y).1).2 ^ 2))) = (x, y).1 ^ i * (x, y).2 ^ j * rexp (-A * (x, y).1 ^ 2 - B * (x, y).2 ^ 2 + 2 * C * (x, y).1 * (x, y).2)
  · dsimp only
    --> ⊢ ∑ i_1 ∈ range (j + 1), … * (x ^ (i + (j - i_1)) * rexp (-(A - C * (C / B)) * x ^ 2) * ((y - C / B * x) ^ i_1 * rexp (-B * (y - C / B * x) ^ 2))) = x ^ i * y ^ j * rexp (-A * x ^ 2 - B * y ^ 2 + 2 * C * x * y)
    rw [show y ^ j = ((y - C/B*x) + C/B*x) ^ j by simp, add_pow, mul_sum, sum_mul,
      show -A * x ^ 2 - B * y ^ 2 + 2 * C * x * y = -(A - C * (C / B)) * x ^ 2 + -B * (y - C/B*x) ^ 2 by field_simp; ring, exp_add]
    --> ⊢ … = ∑ i_1 ∈ range (j + 1), x ^ i * ((y - C / B * x) ^ i_1 * (C / B * x) ^ (j - i_1) * ↑(j.choose i_1)) * (rexp (-(A - C * (C / B)) * x ^ 2) * rexp (-B * (y - C / B * x) ^ 2))
    refine sum_congr rfl fun k _ => ?_
    --> k : ℕ;  x✝ : k ∈ range (j + 1)
    --> ⊢ ↑(j.choose k) * (C / B) ^ (j - k) * (x ^ (i + (j - k)) * rexp (-(A - C * (C / B)) * x ^ 2) * ((y - C / B * x) ^ k * rexp (-B * (y - C / B * x) ^ 2))) = x ^ i * ((y - C / B * x) ^ k * (C / B * x) ^ (j - k) * ↑(j.choose k)) * …
    rw [mul_pow]; generalize y - C/B*x = u; generalize C/B = s; /-> u s : ℝ  ⊢ ↑(j.choose k) * s ^ (j - k) * (x ^ (i + (j - k)) * rexp (-(A - C * s) * x ^ 2) * (u ^ k * rexp (-B * u ^ 2))) = x ^ i * (u ^ k * (s ^ (j - k) * x ^ (j - k)) * ↑(j.choose k)) * (rexp (-(A - C * s) * x ^ 2) * rexp (-B * u ^ 2)) -/ ring
  --> ⊢ ∑ i_1 ∈ range (j + 1), ↑(j.choose i_1) * (C / B) ^ (j - i_1) * (mom (i + (j - i_1)) (A - C * (C / B)) * √(π / (A - C * (C / B))) * (mom i_1 B * √(π / B))) = gm2 i j A B C
  · simp only [gm2, mom2]; split_ifs with h
    --> h : (i + j) % 2 = 0
    --> ⊢ … = √(π ^ 2 / (B * (A - C * (C / B)))) * ∑ k ∈ range (j + 1), if k % 2 = 0 then ↑(j.choose k) * (C / B) ^ (j - k) * mom k B * mom (i + (j - k)) (A - C * (C / B)) else 0
    · rw [mul_sum, sq, mul_div_mul_comm, sqrt_mul (by positivity)]; refine sum_congr rfl fun k _ => ?_
      --> k : ℕ;  x✝ : k ∈ range (j + 1)
      --> ⊢ ↑(j.choose k) * (C / B) ^ (j - k) * (mom (i + (j - k)) (A - C * (C / B)) * √(π / (A - C * (C / B))) * (mom k B * √(π / B))) = √(π / B) * √(π / (A - C * (C / B))) * …
      split_ifs; ring; rw [mom_odd B k (by omega)]; /-> h✝ : ¬k % 2 = 0  ⊢ ↑(j.choose k) * (C / B) ^ (j - k) * (… * (0 * √(π / B))) = √(π / B) * √(π / (A - C * (C / B))) * 0 -/ simp
    --> h : ¬(i + j) % 2 = 0
    --> ⊢ ∑ i_1 ∈ range (j + 1), ↑(j.choose i_1) * (C / B) ^ (j - i_1) * (mom (i + (j - i_1)) (A - C * (C / B)) * √(π / (A - C * (C / B))) * (mom i_1 B * √(π / B))) = 0
    · refine sum_eq_zero fun k hk => ?_
      --> k : ℕ;  hk : k ∈ range (j + 1)
      --> ⊢ ↑(j.choose k) * (C / B) ^ (j - k) * (mom (i + (j - k)) (A - C * (C / B)) * √(π / (A - C * (C / B))) * (mom k B * √(π / B))) = 0
      rw [mem_range] at hk
      --> hk : k < j + 1
      by_cases e : k % 2 = 1
      --> e : k % 2 = 1
      · simp [mom_odd _ _ e]
      --> e : ¬k % 2 = 1
      · simp [mom_odd _ (i + (j-k)) (by omega)]
theorem pair_int {a b t s : ℝ} (hB : 0 < b + t + s) (hD : 0 < a + t + s - (t - s) * ((t - s) / (b + t + s))) (R : Space) (l m : Fin 3 → ℕ) :
    HI (fun y : Config 2 => exp (-t * ‖y 0 - y 1‖ ^ 2) * exp (-s * ‖y 0 - R + (y 1 - R)‖ ^ 2) * (gto a R l (y 0) * gto b R m (y 1)))
      (∏ k, gm2 (l k) (m k) (a + t + s) (b + t + s) (t - s)) := by
  have h (k) := gm2_eq hB hD (l k) (m k)
  --> h : ∀ (k : Fin 3), HI (fun z => z.1 ^ l k * z.2 ^ m k * rexp (-(a + t + s) * z.1 ^ 2 - (b + t + s) * z.2 ^ 2 + 2 * (t - s) * z.1 * z.2)) (gm2 (l k) (m k) (a + t + s) (b + t + s) (t - s))
  have p : HI (fun z : Fin 3 → ℝ × ℝ => _) _ := ⟨Integrable.fintype_prod fun k => (h k).1,
    (integral_fintype_prod_volume_eq_prod _).trans (prod_congr rfl fun k _ => (h k).2)⟩
  --> p : HI (fun z => ∏ i, (z i).1 ^ l i * (z i).2 ^ m i * rexp (-(a + t + s) * (z i).1 ^ 2 - (b + t + s) * (z i).2 ^ 2 + 2 * (t - s) * (z i).1 * (z i).2)) (∏ k, gm2 (l k) (m k) (a + t + s) (b + t + s) (t - s))
  have m1 := (PiLp.volume_preserving_ofLp (Fin 3)).comp (measurePreserving_sub_right volume R)
  --> m1 : MeasurePreserving (WithLp.ofLp ∘ fun x => x - R) volume volume
  have m2 := ((volume_measurePreserving_arrowProdEquivProdArrow ℝ ℝ (Fin 3)).symm.comp (m1.prod m1)).comp (volume_preserving_finTwoArrow Space)
  --> m2 : MeasurePreserving ((⇑(MeasurableEquiv.arrowProdEquivProdArrow ℝ ℝ (Fin 3)).symm ∘ Prod.map (WithLp.ofLp ∘ fun x => x - R) (WithLp.ofLp ∘ fun x => x - R)) ∘ ⇑MeasurableEquiv.finTwoArrow) volume volume
  refine (p.comp (T := fun (y : Config 2) k => (y 0 k - R k, y 1 k - R k)) m2).cg (fun y => ?_) rfl
  --> y : Config 2  ⊢ (long)
  simp only [gto, HermiteGaussian.exp_norm_sq, ← prod_mul_distrib]
  refine prod_congr rfl fun k _ => ?_
  --> k : Fin 3;  x✝ : k ∈ univ  ⊢ (long)
  rw [show ∀ a b c d e f : ℝ, a * b * (c * d * (e * f)) = c * e * (a * b * d * f) by intros; /-> ⊢ a✝ * b✝ * (c✝ * d✝ * (e✝ * f✝)) = c✝ * e✝ * (a✝ * b✝ * d✝ * f✝) -/ ring]
  simp only [← exp_add, PiLp.sub_apply, PiLp.add_apply]; congr 2; /-> ⊢ -(a + t + s) * ((y 0).ofLp k - R.ofLp k) ^ 2 - (b + t + s) * ((y 1).ofLp k - R.ofLp k) ^ 2 + 2 * (t - s) * ((y 0).ofLp k - R.ofLp k) * ((y 1).ofLp k - R.ofLp k) = -t * ((y 0).ofLp k - (y 1).ofLp k) ^ 2 + -s * ((y 0).ofLp k - R.ofLp k + ((y 1).ofLp k - R.ofLp k)) ^ 2 + -a * ((y 0).ofLp k - R.ofLp k) ^ 2 + -b * ((y 1).ofLp k - R.ofLp k) ^ 2 -/ ring
theorem gto_same (a b R l m x) : gto a R l x * gto b R m x = gto (a + b) R (fun k => l k + m k) x := by
  simp only [gto, pow_add, prod_mul_distrib, neg_add, add_mul, exp_add]; /-> ⊢ (∏ x_1, (x.ofLp x_1 - R.ofLp x_1) ^ l x_1) * rexp (-a * ‖x - R‖ ^ 2) * ((∏ x_1, (x.ofLp x_1 - R.ofLp x_1) ^ m x_1) * rexp (-b * ‖x - R‖ ^ 2)) = ((∏ x_1, (x.ofLp x_1 - R.ofLp x_1) ^ l x_1) * ∏ x_1, (x.ofLp x_1 - R.ofLp x_1) ^ m x_1) * (rexp (-a * ‖x - R‖ ^ 2) * rexp (-b * ‖x - R‖ ^ 2)) -/ ring
end Sos
end
end

-- Module Sos
section
noncomputable section
namespace Sos
open QM Finset Numerics SpinOrbitals
abbrev T4 := ℕ → ℕ → ℕ → ℕ → ℝ
def s2 (M : ℕ) (f : ℕ → ℕ → ℝ) : ℝ := ∑ p ∈ range M, ∑ q ∈ range M, f p q
def s4 (M : ℕ) (f : T4) : ℝ := ∑ p ∈ range M, ∑ q ∈ range M, ∑ r ∈ range M, ∑ s ∈ range M, f p q r s
def PK (Z : T4) := PosKernel fun a b : ℕ × ℕ => Z a.1 a.2 b.1 b.2
variable {M : ℕ} {f g Z : T4}
theorem s4_congr (h : ∀ p < M, ∀ q < M, ∀ r < M, ∀ s < M, f p q r s = g p q r s) : s4 M f = s4 M g := by
  unfold s4; congr! 4; apply h <;> simp_all
theorem sw1 (f : T4) : s4 M f = s4 M fun p q r s => f q p r s := sum_comm
theorem sw2 (f : T4) : s4 M f = s4 M fun p q r s => f p r q s := sum_congr rfl fun _ _ => sum_comm
theorem sw3 (f : T4) : s4 M f = s4 M fun p q r s => f p q s r :=
  sum_congr rfl fun _ _ => sum_congr rfl fun _ _ => sum_comm
theorem s4_add : (s4 M fun p q r s => f p q r s + g p q r s) = s4 M f + s4 M g := by simp only [s4, sum_add_distrib]
theorem s4_sub : (s4 M fun p q r s => f p q r s - g p q r s) = s4 M f - s4 M g := by simp only [s4, sum_sub_distrib]
theorem s4_mul (c : ℝ) : (s4 M fun p q r s => c * f p q r s) = c * s4 M f := by simp only [s4, mul_sum]
theorem PK.dot (h : PK f) (k : PK g) : 0 ≤ s4 M fun p q r s => f p q r s * g p q r s := by
  simpa [s4, sum_product] using (PosKernel.mul h k).sum_nonneg (range M ×ˢ range M) 1 id
theorem gram (u : ℕ → ℕ → Fock) : PosKernel fun a b : ℕ × ℕ => inner ℝ (u a.1 a.2) (u b.1 b.2) := by
  refine ⟨fun _ _ => real_inner_comm _ _, fun n c x => ?_⟩
  --> n : ℕ;  c : Fin n → ℝ;  x : Fin n → ℕ × ℕ
  --> ⊢ 0 ≤ ∑ i, ∑ j, c i * inner ℝ (u (x i).1 (x i).2) (u (x j).1 (x j).2) * c j
  refine (real_inner_self_nonneg (x := ∑ i, c i • u (x i).1 (x i).2)).trans_eq ?_
  --> ⊢ inner ℝ (∑ i, c i • u (x i).1 (x i).2) (∑ i, c i • u (x i).1 (x i).2) = …
  rw [sum_inner]; simp only [inner_sum, real_inner_smul_left, real_inner_smul_right]; congr! 2; /-> x✝¹ : Fin n;  a✝¹ : x✝¹ ∈ univ;  x✝ : Fin n;  a✝ : x✝ ∈ univ  ⊢ c x✝ * (c x✝¹ * inner ℝ (u (x x✝¹).1 (x x✝¹).2) (u (x x✝).1 (x x✝).2)) = c x✝¹ * inner ℝ (u (x x✝¹).1 (x x✝¹).2) (u (x x✝).1 (x x✝).2) * c x✝ -/ ring
def o (p s : ℕ) := 2 * p + s
theorem dd (p q : ℕ) : δ (o p 0) (o q 0) = δ p q ∧ δ (o p 1) (o q 1) = δ p q ∧ δ (o p 0) (o q 1) = 0 ∧ δ (o p 1) (o q 0) = 0 := by
  unfold δ o; grind
variable (m : SpinOrbitals (· % 2) (spinCount 14 7))
def g1 (p q : ℕ) := ∑ a ∈ range 2, m.γ (o p a) (o q a)
def g2 : T4 := fun p q r s => ∑ a ∈ range 2, ∑ b ∈ range 2, m.Γ (o p a) (o q b) (o r a) (o s b)
theorem sr2 (f : ℕ → ℝ) : ∑ a ∈ range 2, f a = f 0 + f 1 := by simp [sum_range_succ]
theorem cQ : PK fun p q r s => g2 m p q r s + (4 * (δ p r * δ q s) - 2 * (δ p s * δ q r)) +
    (δ p s * g1 m q r + δ q r * g1 m p s - 2 * (δ p r * g1 m q s) - 2 * (δ q s * g1 m p r)) := by
  refine (PosKernel.sum (s := range 2) fun a _ => PosKernel.sum (s := range 2) fun b _ => gram fun p q => m.c (o p a) (m.c (o q b) m.Ψ)).congr ?_
  --> ⊢ ∀ (x y : ℕ × ℕ), ∑ a ∈ range 2, ∑ a_1 ∈ range 2, inner ℝ ((m.c (o x.1 a)) ((m.c (o x.2 a_1)) m.Ψ)) ((m.c (o y.1 a)) ((m.c (o y.2 a_1)) m.Ψ)) = (fun p q r s => …) x.1 x.2 y.1 y.2
  rintro ⟨p,q⟩ ⟨r,s⟩
  --> p q r s : ℕ
  --> ⊢ ∑ a ∈ range 2, ∑ a_1 ∈ range 2, inner ℝ ((m.c (o (p, q).1 a)) ((m.c (o (p, q).2 a_1)) m.Ψ)) ((m.c (o (r, s).1 a)) ((m.c (o (r, s).2 a_1)) m.Ψ)) = … (p, q).1 (p, q).2 (r, s).1 (r, s).2
  simp only [sr2, g1, g2, m.Q, dd, m.Γ_comm (o r _) (o s _) (o p _), m.γ_comm (o s _), m.γ_comm (o r _)]; ring
def E (a b p q : ℕ) := m.c (o q b) (m.a (o p a) m.Ψ)
theorem cS (x : ℕ → ℕ → ℝ) : PK fun p q r s => g2 m p s q r + x p q * x r s +
    (δ q s * g1 m p r - x r s * g1 m p q - x p q * g1 m r s) := by
  refine (gram fun p q => E m 0 0 p q + E m 1 1 p q - x p q • m.Ψ).congr ?_
  --> ⊢ ∀ (x_1 y : ℕ × ℕ), inner ℝ (E m 0 0 x_1.1 x_1.2 + E m 1 1 x_1.1 x_1.2 - x x_1.1 x_1.2 • m.Ψ) (E m 0 0 y.1 y.2 + E m 1 1 y.1 y.2 - x y.1 y.2 • m.Ψ) = (fun p q r s => …) x_1.1 x_1.2 y.1 y.2
  rintro ⟨p,q⟩ ⟨r,s⟩
  --> p q r s : ℕ
  --> ⊢ inner ℝ (E m 0 0 (p, q).1 (p, q).2 + E m 1 1 (p, q).1 (p, q).2 - x (p, q).1 (p, q).2 • m.Ψ) (E m 0 0 (r, s).1 (r, s).2 + E m 1 1 (r, s).1 (r, s).2 - x (r, s).1 (r, s).2 • m.Ψ) = … (p, q).1 (p, q).2 (r, s).1 (r, s).2
  have h (p q) : inner ℝ (m.c q (m.a p m.Ψ)) m.Ψ = m.γ p q := m.adjoint ..
  have h' (p q) := (real_inner_comm ..).trans (h p q)
  --> h' : ∀ (p q : ℕ), inner ℝ m.Ψ ((m.c q) ((m.a p) m.Ψ)) = m.γ p q
  simp only [E, inner_add_left, inner_add_right, inner_sub_left, inner_sub_right, real_inner_smul_left, real_inner_smul_right,
    sr2, g1, g2, m.G, dd, h, h', m.normal, m.Γ_swap_right _ _ (o r _) (o q _)]; ring
theorem cT : PK fun p q r s => 3 * (δ q s * g1 m p r) - 2 * g2 m p s r q - g2 m p s q r := by
  refine ((gram fun p q => E m 0 0 p q - E m 1 1 p q).add (((gram (E m 0 1)).add (gram (E m 1 0))).const_mul zero_le_two)).congr ?_
  --> ⊢ ∀ (x y : ℕ × ℕ), inner ℝ (E m 0 0 x.1 x.2 - E m 1 1 x.1 x.2) (E m 0 0 y.1 y.2 - E m 1 1 y.1 y.2) + 2 * (inner ℝ (E m 0 1 x.1 x.2) (E m 0 1 y.1 y.2) + inner ℝ (E m 1 0 x.1 x.2) (E m 1 0 y.1 y.2)) = (fun p q r s => …) x.1 x.2 y.1 y.2
  rintro ⟨p,q⟩ ⟨r,s⟩
  --> p q r s : ℕ
  --> ⊢ inner ℝ (E m 0 0 (p, q).1 (p, q).2 - E m 1 1 (p, q).1 (p, q).2) (E m 0 0 (r, s).1 (r, s).2 - E m 1 1 (r, s).1 (r, s).2) + 2 * (inner ℝ (E m 0 1 (p, q).1 (p, q).2) (E m 0 1 (r, s).1 (r, s).2) + inner ℝ (E m 1 0 (p, q).1 (p, q).2) (E m 1 0 (r, s).1 (r, s).2)) = … (p, q).1 (p, q).2 (r, s).1 (r, s).2
  simp only [E, inner_sub_left, inner_sub_right, sr2, g1, g2, m.G, dd, m.Γ_swap_right _ _ (o r _) (o q _)]; ring
theorem cC (p : ℕ) : ∑ q ∈ range M, g2 m p q p q ≤ 13 * g1 m p p := by
  have h (a b) (hb : b < 2) := m.psd_contraction b (I := (range M).image (o · b)) (by simp [o]; omega) 1 (fun _ => o p a) 1
  have e (b) (f : ℕ → ℝ) := sum_image (f := f) (s := range M) (g := (o · b)) (by intro _ _ _ _; /-> b : ℕ;  f : ℕ → ℝ;  a✝¹ : x₁✝ ∈ ↑(range M);  a✝ : x₂✝ ∈ ↑(range M)  ⊢ (fun x => o x b) x₁✝ = (fun x => o x b) x₂✝ → x₁✝ = x₂✝ -/ simp [o])
  --> e : ∀ (b : ℕ) (f : ℕ → ℝ), ∑ x ∈ image (fun x => o x b) (range M), f x = ∑ x ∈ range M, f (o x b)
  simp only [e] at h
  have h1 := h 0 0; have h2 := h 0 1; have h3 := h 1 0; have h4 := h 1 1
  simp [spinCount, δ, o] at h1 h2 h3 h4
  --> h1 : ∑ x ∈ range M, m.Γ (2 * p) (2 * x) (2 * p) (2 * x) ≤ (7 - 1) * m.γ (2 * p) (2 * p)
  --> h2 : ∑ x ∈ range M, m.Γ (2 * p) (2 * x + 1) (2 * p) (2 * x + 1) ≤ 7 * m.γ (2 * p) (2 * p)
  --> h3 : ∑ x ∈ range M, m.Γ (2 * p + 1) (2 * x) (2 * p + 1) (2 * x) ≤ 7 * m.γ (2 * p + 1) (2 * p + 1)
  --> h4 : ∑ x ∈ range M, m.Γ (2 * p + 1) (2 * x + 1) (2 * p + 1) (2 * x + 1) ≤ (7 - 1) * m.γ (2 * p + 1) (2 * p + 1)
  simp only [g1, g2, sr2, sum_add_distrib, o, add_zero]; /-> ⊢ ∑ x ∈ range M, m.Γ (2 * p) (2 * x) (2 * p) (2 * x) + ∑ x ∈ range M, m.Γ (2 * p + 1) (2 * x) (2 * p + 1) (2 * x) + (∑ x ∈ range M, m.Γ (2 * p) (2 * x + 1) (2 * p) (2 * x + 1) + ∑ x ∈ range M, m.Γ (2 * p + 1) (2 * x + 1) (2 * p + 1) (2 * x + 1)) ≤ 13 * (m.γ (2 * p) (2 * p) + m.γ (2 * p + 1) (2 * p + 1)) -/ linarith
def Y2 (Q S T : T4) (d : ℕ → ℝ) : T4 := fun p q r s =>
  Q p q r s + S p r s q - T p r s q - 2 * T p s r q - if p = r ∧ q = s then d p else 0
def Y1 (M : ℕ) (Q S T : T4) (d : ℕ → ℝ) (x : ℕ → ℕ → ℝ) (p q : ℕ) : ℝ :=
  ∑ r ∈ range M, (Q r p q r + Q p r r q - 2 * Q r p r q - 2 * Q p r q r + S p r q r + 3 * T p r q r)
   - 2 * s2 M (fun r s => S p q r s * x r s) + 13 * if p = q then d p else 0
def Y0 (M : ℕ) (Q S : T4) (x : ℕ → ℕ → ℝ) : ℝ :=
  s2 M fun p q => 4 * Q p q p q - 2 * Q p q q p + x p q * s2 M fun r s => S p q r s * x r s
theorem cert {Q S T : T4} (hQ : PK Q) (hS : PK S) (hT : PK T) {d : ℕ → ℝ} (hd : ∀ p, 0 ≤ d p) (x) :
    0 ≤ s4 M (fun p q r s => Y2 Q S T d p q r s * g2 m p q r s) + s2 M (fun p q => Y1 M Q S T d x p q * g1 m p q) + Y0 M Q S x := by
  have h1 := hQ.dot (M := M) (cQ m); have h2 := hS.dot (M := M) (cS m x); have h3 := hT.dot (M := M) (cT m)
  --> h1 : 0 ≤ s4 M fun p q r s => Q p q r s * (g2 m p q r s + (4 * (δ p r * δ q s) - 2 * (δ p s * δ q r)) + (δ p s * g1 m q r + δ q r * g1 m p s - 2 * (δ p r * g1 m q s) - 2 * (δ q s * g1 m p r)))
  --> h2 : 0 ≤ s4 M fun p q r s => S p q r s * (g2 m p s q r + x p q * x r s + (δ q s * g1 m p r - x r s * g1 m p q - x p q * g1 m r s))
  --> h3 : 0 ≤ s4 M fun p q r s => T p q r s * (3 * (δ q s * g1 m p r) - 2 * g2 m p s r q - g2 m p s q r)
  have h4 : s4 M (fun p q r s => (if p = r ∧ q = s then d p else 0) * g2 m p q r s) ≤ 13 * s2 M fun p q => (if p = q then d p else 0) * g1 m p q := by
    rw [s2, mul_sum]; refine sum_le_sum fun p hp => ?_
    --> p : ℕ;  hp : p ∈ range M
    --> ⊢ ∑ q ∈ range M, ∑ r ∈ range M, ∑ s ∈ range M, (fun p q r s => …) p q r s ≤ 13 * ∑ q ∈ range M, …
    simp +contextual [ite_and, hp, -mem_range, ← mul_sum]
    --> ⊢ d p * ∑ i ∈ range M, g2 m p i p i ≤ 13 * (d p * g1 m p p)
    nlinarith [cC (M := M) m p, hd p]
  generalize g1 m = γ at *; generalize g2 m = Γ at *
  --> γ : ℕ → ℕ → ℝ;  Γ : T4
  --> h1 : 0 ≤ s4 M fun p q r s => Q p q r s * (Γ p q r s + … + (δ p s * γ q r + δ q r * γ p s - 2 * (δ p r * γ q s) - 2 * (δ q s * γ p r)))
  --> h2 : 0 ≤ s4 M fun p q r s => S p q r s * (Γ p s q r + x p q * x r s + (δ q s * γ p r - x r s * γ p q - x p q * γ r s))
  --> h3 : 0 ≤ s4 M fun p q r s => T p q r s * (3 * (δ q s * γ p r) - 2 * Γ p s r q - Γ p s q r)
  --> h4 : (s4 M fun p q r s => (if p = r ∧ q = s then d p else 0) * Γ p q r s) ≤ 13 * s2 M fun p q => (if p = q then d p else 0) * γ p q
  --> ⊢ 0 ≤ ((s4 M fun p q r s => Y2 Q S T d p q r s * Γ p q r s) + s2 M fun p q => Y1 M Q S T d x p q * γ p q) + Y0 M Q S x
  have a1 (Z : T4) : s4 M (fun p q r s => Z p q r s * Γ p s q r) = s4 M fun p q r s => Z p r s q * Γ p q r s := by rw [sw3, sw2]
  have a2 : s4 M (fun p q r s => T p q r s * Γ p s r q) = s4 M fun p q r s => T p s r q * Γ p q r s := by rw [sw3, sw2, sw3]
  have b (Z : T4) : s4 M (fun p q r s => Z p q r s * (δ r s * γ p q)) = s2 M fun p q => (∑ r ∈ range M, Z p q r r) * γ p q := by
    simp +contextual [s4, s2, δ, sum_mul, -mem_range]
  have b1 (Z : T4) : s4 M (fun p q r s => Z p q r s * (δ q s * γ p r)) = _ := (sw2 _).trans (b _)
  --> b1 : ∀ (Z : T4), (s4 M fun p q r s => Z p q r s * (δ q s * γ p r)) = s2 M fun p q => (∑ r ∈ range M, Z p r q r) * γ p q
  have b2 : s4 M (fun p q r s => Q p q r s * (δ p r * γ q s)) = _ := (sw1 _).trans ((sw3 _).trans (b1 _))
  --> b2 : (s4 M fun p q r s => Q p q r s * (δ p r * γ q s)) = s2 M fun p q => (∑ r ∈ range M, Q r p r q) * γ p q
  have b3 : s4 M (fun p q r s => Q p q r s * (δ p s * γ q r)) = _ := (sw1 _).trans (b1 _)
  --> b3 : (s4 M fun p q r s => Q p q r s * (δ p s * γ q r)) = s2 M fun p q => (∑ r ∈ range M, Q r p q r) * γ p q
  have b4 : s4 M (fun p q r s => Q p q r s * (δ q r * γ p s)) = _ := (sw3 _).trans (b1 _)
  --> b4 : (s4 M fun p q r s => Q p q r s * (δ q r * γ p s)) = s2 M fun p q => (∑ r ∈ range M, Q p r r q) * γ p q
  have c1 (Z : T4) : s4 M (fun p q r s => Z p q r s * (δ p r * δ q s)) = s2 M fun p q => Z p q p q := by
    simp +contextual [s4, s2, δ, -mem_range]
  have c2 : s4 M (fun p q r s => Q p q r s * (δ p s * δ q r)) = _ := (sw3 _).trans (c1 _)
  --> c2 : (s4 M fun p q r s => Q p q r s * (δ p s * δ q r)) = s2 M fun p q => Q p q q p
  have d1 : s4 M (fun p q r s => S p q r s * (x r s * γ p q)) = s2 M fun p q => s2 M (fun r s => S p q r s * x r s) * γ p q := by
    simp only [s4, s2, sum_mul, mul_assoc]
  have d2 : s4 M (fun p q r s => S p q r s * (x p q * γ r s)) = s4 M (fun p q r s => S p q r s * (x r s * γ p q)) := by
    rw [sw2, sw1, sw3, sw2]; /-> ⊢ (s4 M fun p q r s => S r s p q * (x r s * γ p q)) = s4 M fun p q r s => S p q r s * (x r s * γ p q) -/ exact s4_congr fun p _ q _ r _ s _ => congrArg (· * _) (hS.symm (r,s) (p,q))
  have d3 : s4 M (fun p q r s => S p q r s * (x p q * x r s)) = s2 M fun p q => x p q * s2 M (fun r s => S p q r s * x r s) := by
    simp only [s4, s2, mul_sum]; congr! 4; /-> a✝³ : x✝³ ∈ range M;  a✝² : x✝² ∈ range M;  a✝¹ : x✝¹ ∈ range M;  a✝ : x✝ ∈ range M  ⊢ S x✝³ x✝² x✝¹ x✝ * (x x✝³ x✝² * x x✝¹ x✝) = x x✝³ x✝² * (S x✝³ x✝² x✝¹ x✝ * x x✝¹ x✝) -/ ring
  simp only [mul_add, mul_sub, s4_add, s4_sub, mul_left_comm _ (2:ℝ), mul_left_comm _ (3:ℝ), mul_left_comm _ (4:ℝ), s4_mul, a1, a2, b1, b2, b3, b4, c1, c2, d1, d2, d3] at h1 h2 h3
  --> h1 : 0 ≤ (s4 M fun p q r s => Q p q r s * Γ p q r s) + ((4 * s2 M fun p q => Q p q p q) - 2 * s2 M fun p q => Q p q q p) + ((((s2 M fun p q => (∑ r ∈ range M, Q r p q r) * γ p q) + s2 M fun p q => (∑ r ∈ range M, Q p r r q) * γ p q) - 2 * s2 M fun p q => (∑ r ∈ range M, Q r p r q) * γ p q) - 2 * s2 M fun p q => (∑ r ∈ range M, Q p r q r) * γ p q)
  --> h2 : 0 ≤ ((s4 M fun p q r s => S p r s q * Γ p q r s) + s2 M fun p q => x p q * s2 M fun r s => S p q r s * x r s) + (((s2 M fun p q => (∑ r ∈ range M, S p r q r) * γ p q) - s2 M fun p q => (s2 M fun r s => S p q r s * x r s) * γ p q) - s2 M fun p q => (s2 M fun r s => S p q r s * x r s) * γ p q)
  --> h3 : 0 ≤ ((3 * s2 M fun p q => (∑ r ∈ range M, T p r q r) * γ p q) - 2 * s4 M fun p q r s => T p s r q * Γ p q r s) - s4 M fun p q r s => T p r s q * Γ p q r s
  simp only [Y2, Y1, Y0, s2, sum_add_distrib, sum_sub_distrib, ← mul_sum, add_mul, sub_mul, mul_assoc, s4_add, s4_sub, s4_mul] at h1 h2 h3 h4 ⊢
  --> h1 : 0 ≤ … + (4 * ∑ x ∈ range M, ∑ x_1 ∈ range M, Q x x_1 x x_1 - 2 * ∑ x ∈ range M, ∑ x_1 ∈ range M, Q x x_1 x_1 x) + (∑ x ∈ range M, ∑ x_1 ∈ range M, (∑ r ∈ range M, Q r x x_1 r) * γ x x_1 + ∑ x ∈ range M, ∑ x_1 ∈ range M, (∑ r ∈ range M, Q x r r x_1) * γ x x_1 - 2 * ∑ x ∈ range M, ∑ x_1 ∈ range M, (∑ r ∈ range M, Q r x r x_1) * γ x x_1 - 2 * ∑ x ∈ range M, ∑ x_1 ∈ range M, (∑ r ∈ range M, Q x r x_1 r) * γ x x_1)
  --> h2 : 0 ≤ … + ∑ x_1 ∈ range M, ∑ x_2 ∈ range M, x x_1 x_2 * ∑ x_3 ∈ range M, ∑ x_4 ∈ range M, S x_1 x_2 x_3 x_4 * x x_3 x_4 + (∑ x ∈ range M, ∑ x_1 ∈ range M, (∑ r ∈ range M, S x r x_1 r) * γ x x_1 - ∑ x_1 ∈ range M, ∑ x_2 ∈ range M, (∑ x_3 ∈ range M, ∑ x_4 ∈ range M, S x_1 x_2 x_3 x_4 * x x_3 x_4) * γ x_1 x_2 - ∑ x_1 ∈ range M, ∑ x_2 ∈ range M, (∑ x_3 ∈ range M, ∑ x_4 ∈ range M, S x_1 x_2 x_3 x_4 * x x_3 x_4) * γ x_1 x_2)
  --> h3 : 0 ≤ (3 * ∑ x ∈ range M, ∑ x_1 ∈ range M, (∑ r ∈ range M, T x r x_1 r) * γ x x_1 - …) - …
  --> h4 : … ≤ 13 * ∑ x ∈ range M, ∑ x_1 ∈ range M, (if x = x_1 then d x else 0) * γ x x_1  ⊢ (long)
  linarith

def sy (Y : T4) : T4 := fun p q r s => 1/2 * (Y p q r s + Y q p s r)
def bil (M : ℕ) (K : T4) (u v : ℕ → ℕ → ℝ) := s4 M fun p q r s => K p q r s * (u p q * v r s)
def Bound (M : ℕ) (φ : ℕ → Space → ℝ) (w : Config 2 → ℝ) (y : ℕ → ℕ → ℝ) (c : ℝ) : Prop :=
  ∀ ψ : Config 14 → ℝ, Test ψ → Pauli 7 ψ → ∫ x, ψ x ^ 2 = 1 →
  0 ≤ ∑ i, ∑ j ∈ Iio i, ((∫ x, w ![x i, x j] * ψ x ^ 2) + ∫ x, w ![x j, x i] * ψ x ^ 2) +
   ∑ a ∈ range 2, s2 M (fun p q => y p q * spinRdm₁ 7 ψ a (φ p) (φ q)) + c
theorem bound {Q S T : T4} (hQ : PK Q) (hS : PK S) (hT : PK T) {d : ℕ → ℝ} (hd : ∀ p, 0 ≤ d p) (x)
    {φ : ℕ → Space → ℝ} (hφ : ∀ p, Rapid (φ p)) (ho : psd (2 * M) fun p q => δ p q - δ (p % 2) (q % 2) * ∫ y, φ (p/2) y * φ (q/2) y)
    {w} (hw : Weight w) (h : ∀ u : Config 2 → ℝ, Test u → bil M (sy (Y2 Q S T d)) (fun p q => ∫ y, φ p (y 0) * φ q (y 1) * u y)
      (fun p q => ∫ y, φ p (y 0) * φ q (y 1) * u y) ≤ ∫ y, w y * u y ^ 2) : Bound M φ w (Y1 M Q S T d x) (Y0 M Q S x) := by
  intro ψ hψ hP hn
  --> ψ : Config 14 → ℝ;  hψ : Test ψ;  hP : Pauli 7 ψ;  hn : ∫ (x : Config 14), ψ x ^ 2 = 1
  --> ⊢ 0 ≤ (∑ i, ∑ j < i, ((∫ (x : Config 14), w ![x i, x j] * ψ x ^ 2) + ∫ (x : Config 14), w ![x j, x i] * ψ x ^ 2) + ∑ a ∈ range 2, s2 M fun p q => Y1 M Q S T d x p q * spinRdm₁ 7 ψ a (φ p) (φ q)) + Y0 M Q S x
  obtain ⟨m, e1, e2⟩ := exists_spinOrbitals (· % 2) (f := fun p => φ (p/2)) (by norm_num) hP hψ.rapid hn (fun _ _ => hφ _) ho
  --> m : SpinOrbitals (fun x => x % 2) (spinCount 14 7)
  --> e1 : ∀ p < 2 * M, ∀ q < 2 * M, p % 2 = q % 2 → m.γ p q = spinRdm₁ 7 ψ (p % 2) (φ (p / 2)) (φ (q / 2))
  --> e2 : ∀ p < 2 * M, ∀ q < 2 * M, ∀ r < 2 * M, ∀ s < 2 * M, p % 2 = r % 2 → q % 2 = s % 2 → m.Γ p q r s = spinRdm₂ 7 ψ (p % 2) (q % 2) (φ (p / 2)) (φ (q / 2)) (φ (r / 2)) (φ (s / 2))
  have oo (p) : o p 0 / 2 = p ∧ o p 1 / 2 = p ∧ o p 0 % 2 = 0 ∧ o p 1 % 2 = 1 := by unfold o; /-> ⊢ (2 * p + 0) / 2 = p ∧ (2 * p + 1) / 2 = p ∧ (2 * p + 0) % 2 = 0 ∧ (2 * p + 1) % 2 = 1 -/ omega
  refine (cert (M := M) m hQ hS hT hd x).trans (add_le_add (add_le_add ?_ (le_of_eq ?_)) le_rfl)
  --> ⊢ (s4 M fun p q r s => Y2 Q S T d p q r s * g2 m p q r s) ≤ …
  · generalize Y2 Q S T d = Y at *
    --> Y : T4;  h : ∀ (u : Config 2 → ℝ), Test u → (bil M (sy Y) … …) ≤ ∫ (y : Config 2), w y * u y ^ 2
    --> ⊢ (s4 M fun p q r s => Y p q r s * g2 m p q r s) ≤ …
    rw [sum_pairs_by_spin 7 fun i j => ∫ x : Config 14, w ![x i, x j] * ψ x ^ 2]
    --> ⊢ … ≤ ∑ s ∈ range 2, ∑ t ∈ range 2, ∑ i with spin 7 i = s, ∑ j with spin 7 j = t ∧ j ≠ i, ∫ (x : Config 14), w ![x i, x j] * ψ x ^ 2
    refine le_trans (le_of_eq ?_) (sum_le_sum fun a _ => sum_le_sum fun b _ => lift_pairs (I := range M ×ˢ range M)
      (M := fun a b => sy Y a.1 a.2 b.1 b.2) (f := fun a => φ a.1) (g := fun a => φ a.2) a b hP hψ hw (fun _ _ => ⟨hφ _, hφ _⟩)
      fun u hu _ => by simp only [sum_product]; /-> a : ℕ;  x✝² : a ∈ range 2;  b : ℕ;  x✝¹ : b ∈ range 2;  u : (Fin 2 → Space) → ℝ;  hu : Test u;  x✝ : a = b → Pauli 2 u  ⊢ ∑ x ∈ range M, ∑ x_1 ∈ range M, ∑ x_2 ∈ range M, ∑ x_3 ∈ range M, sy Y x x_1 x_2 x_3 * ((∫ (y : Fin 2 → Space), φ x (y 0) * φ x_1 (y 1) * u y) * ∫ (y : Fin 2 → Space), φ x_2 (y 0) * φ x_3 (y 1) * u y) ≤ ∫ (y : Config 2), w y * u y ^ 2 -/ exact h u hu)
    --> ⊢ … = ∑ i ∈ range 2, ∑ i_1 ∈ range 2, ∑ a ∈ range M ×ˢ range M, ∑ b ∈ range M ×ˢ range M, sy Y a.1 a.2 b.1 b.2 * spinRdm₂ 7 ψ i i_1 (φ a.1) (φ a.2) (φ b.1) (φ b.2)
    have : s4 M (fun p q r s => Y q p s r * g2 m p q r s) = s4 M (fun p q r s => Y p q r s * g2 m p q r s) := by
      rw [sw1, sw3]; refine s4_congr fun p _ q _ r _ s _ => ?_
      --> p : ℕ;  x✝³ : p < M;  q : ℕ;  x✝² : q < M;  r : ℕ;  x✝¹ : r < M;  s : ℕ;  x✝ : s < M
      --> ⊢ Y p q r s * g2 m q p s r = Y p q r s * g2 m p q r s
      simp only [g2, sr2, m.Γ_swap_left (o q _), m.Γ_swap_right _ _ (o s _)]; /-> ⊢ Y p q r s * (- -m.Γ (o p 0) (o q 0) (o r 0) (o s 0) + - -m.Γ (o p 1) (o q 0) (o r 1) (o s 0) + (- -m.Γ (o p 0) (o q 1) (o r 0) (o s 1) + - -m.Γ (o p 1) (o q 1) (o r 1) (o s 1))) = Y p q r s * (m.Γ (o p 0) (o q 0) (o r 0) (o s 0) + m.Γ (o p 0) (o q 1) (o r 0) (o s 1) + (m.Γ (o p 1) (o q 0) (o r 1) (o s 0) + m.Γ (o p 1) (o q 1) (o r 1) (o s 1))) -/ ring
    trans s4 M (fun p q r s => sy Y p q r s * g2 m p q r s)
    --> ⊢ (s4 M fun p q r s => Y p q r s * g2 m p q r s) = s4 M fun p q r s => sy Y p q r s * g2 m p q r s
    · simp only [sy, mul_assoc, add_mul, s4_mul, s4_add, this]; /-> ⊢ … = 1 / 2 * ((s4 M fun p q r s => Y p q r s * g2 m p q r s) + s4 M fun p q r s => Y p q r s * g2 m p q r s) -/ ring
    --> ⊢ (s4 M fun p q r s => sy Y p q r s * g2 m p q r s) = …
    simp only [sr2, sum_product, ← sum_add_distrib]
    --> ⊢ … = ∑ x ∈ range M, ∑ x_1 ∈ range M, ∑ x_2 ∈ range M, ∑ x_3 ∈ range M, (sy Y x x_1 x_2 x_3 * spinRdm₂ 7 ψ 0 0 (φ x) (φ x_1) (φ x_2) (φ x_3) + sy Y x x_1 x_2 x_3 * spinRdm₂ 7 ψ 0 1 (φ x) (φ x_1) (φ x_2) (φ x_3) + (sy Y x x_1 x_2 x_3 * spinRdm₂ 7 ψ 1 0 (φ x) (φ x_1) (φ x_2) (φ x_3) + sy Y x x_1 x_2 x_3 * spinRdm₂ 7 ψ 1 1 (φ x) (φ x_1) (φ x_2) (φ x_3)))
    refine s4_congr fun p _ q _ r _ s _ => ?_
    --> p : ℕ;  x✝³ : p < M;  q : ℕ;  x✝² : q < M;  r : ℕ;  x✝¹ : r < M;  s : ℕ;  x✝ : s < M
    --> ⊢ sy Y p q r s * g2 m p q r s = sy Y p q r s * spinRdm₂ 7 ψ 0 0 (φ p) (φ q) (φ r) (φ s) + sy Y p q r s * spinRdm₂ 7 ψ 0 1 (φ p) (φ q) (φ r) (φ s) + (sy Y p q r s * spinRdm₂ 7 ψ 1 0 (φ p) (φ q) (φ r) (φ s) + sy Y p q r s * spinRdm₂ 7 ψ 1 1 (φ p) (φ q) (φ r) (φ s))
    simp (disch := (unfold o; omega)) only [g2, sr2, e2, oo]; /-> ⊢ sy Y p q r s * (… + … + (… + …)) = sy Y p q r s * spinRdm₂ 7 ψ 0 0 (φ p) (φ q) (φ r) (φ s) + sy Y p q r s * spinRdm₂ 7 ψ 0 1 (φ p) (φ q) (φ r) (φ s) + (sy Y p q r s * spinRdm₂ 7 ψ 1 0 (φ p) (φ q) (φ r) (φ s) + sy Y p q r s * spinRdm₂ 7 ψ 1 1 (φ p) (φ q) (φ r) (φ s)) -/ ring
  --> ⊢ (s2 M fun p q => Y1 M Q S T d x p q * g1 m p q) = …
  · simp only [sr2, s2, ← sum_add_distrib, g1]
    --> ⊢ ∑ x_1 ∈ range M, ∑ x_2 ∈ range M, Y1 M Q S T d x x_1 x_2 * (m.γ (o x_1 0) (o x_2 0) + m.γ (o x_1 1) (o x_2 1)) = ∑ x_1 ∈ range M, ∑ x_2 ∈ range M, (Y1 M Q S T d x x_1 x_2 * spinRdm₁ 7 ψ 0 (φ x_1) (φ x_2) + Y1 M Q S T d x x_1 x_2 * spinRdm₁ 7 ψ 1 (φ x_1) (φ x_2))
    refine sum_congr rfl fun p hp => sum_congr rfl fun q hq => ?_
    --> p : ℕ;  hp : p ∈ range M;  q : ℕ;  hq : q ∈ range M
    --> ⊢ Y1 M Q S T d x p q * (m.γ (o p 0) (o q 0) + m.γ (o p 1) (o q 1)) = Y1 M Q S T d x p q * spinRdm₁ 7 ψ 0 (φ p) (φ q) + Y1 M Q S T d x p q * spinRdm₁ 7 ψ 1 (φ p) (φ q)
    rw [mem_range] at hp hq
    --> hp : p < M;  hq : q < M
    simp (disch := (unfold o; omega)) only [e1, oo]; /-> ⊢ Y1 M Q S T d x p q * (spinRdm₁ 7 ψ 0 (φ p) (φ q) + spinRdm₁ 7 ψ 1 (φ p) (φ q)) = … -/ ring

theorem blockPK {X : Type} (c : X → ℕ) : PosKernel fun a b => if c a = c b then (1:ℝ) else 0 := by
  refine ⟨by simp [eq_comm], fun n v x => ?_⟩
  have := (PosKernel.sum (s := univ.image fun i => c (x i)) fun k _ => posKernel_rank_one fun a => if c a = k then (1:ℝ) else 0).nonneg n v x
  simpa using this
theorem rowPK (st rk : ℕ → ℕ) (L : ℕ → ℕ → ℝ) : PosKernel fun g h => if st g = st h then ∑ k ∈ range (rk (st g)), L g k * L h k else 0 := by
  refine ⟨fun g h => by by_cases e : st g = st h <;> simp [e, eq_comm, mul_comm], fun n v x => ?_⟩
  --> n : ℕ;  v : Fin n → ℝ;  x : Fin n → ℕ
  --> ⊢ 0 ≤ ∑ i, ∑ j, (v i * if st (x i) = st (x j) then ∑ k ∈ range (rk (st (x i))), L (x i) k * L (x j) k else 0) * v j
  refine ((PosKernel.sum (s := univ.image fun i => st (x i)) fun b _ => PosKernel.sum (s := range (rk b)) fun k _ => posKernel_rank_one fun a => if st a = b then L a k else 0).nonneg n v x).trans_eq ?_
  --> ⊢ ∑ i, ∑ j, (v i * ∑ a ∈ image (fun i => st (x i)) univ, ∑ a_1 ∈ range (rk a), (if st (x i) = a then L (x i) a_1 else 0) * if st (x j) = a then L (x j) a_1 else 0) * v j = …
  congr! 4 with i _ j _
  --> i : Fin n;  a✝¹ : i ∈ univ;  j : Fin n;  a✝ : j ∈ univ
  --> ⊢ (∑ a ∈ image (fun i => st (x i)) univ, …) = …
  simp +contextual
theorem combPK {X : Type} {K : ℕ → ℕ → ℝ} (h : PosKernel K) (n : X → ℕ) (c : X → ℕ → ℝ) (g : X → ℕ → ℕ) :
    PosKernel fun x y => ∑ a ∈ range (n x), c x a * ∑ b ∈ range (n y), c y b * K (g x a) (g y b) := by
  refine ⟨fun x y => ?_, fun k v x => ?_⟩
  --> x y : X  ⊢ … = ∑ a ∈ range (n y), c y a * ∑ b ∈ range (n x), c x b * K (g y a) (g x b)
  · simp only [mul_sum]; rw [sum_comm]; congr! 2; rw [h.symm]; /-> x✝¹ : ℕ;  a✝¹ : x✝¹ ∈ range (n y);  x✝ : ℕ;  a✝ : x✝ ∈ range (n x)  ⊢ c x x✝ * (c y x✝¹ * K (g y x✝¹) (g x x✝)) = c y x✝¹ * (c x x✝ * K (g y x✝¹) (g x x✝)) -/ ring
  --> k : ℕ;  v : Fin k → ℝ;  x : Fin k → X
  --> ⊢ 0 ≤ ∑ i, ∑ j, (v i * ∑ a ∈ range (n (x i)), c (x i) a * ∑ b ∈ range (n (x j)), c (x j) b * K (g (x i) a) (g (x j) b)) * v j
  refine (h.sum_nonneg (univ.sigma fun i => range (n (x i))) (fun z => v z.1 * c (x z.1) z.2) fun z => g (x z.1) z.2).trans_eq ?_
  --> ⊢ ∑ i ∈ univ.sigma fun i => range (n (x i)), ∑ j ∈ univ.sigma fun i => range (n (x i)), v i.fst * c (x i.fst) i.snd * K (g (x i.fst) i.snd) (g (x j.fst) j.snd) * (v j.fst * c (x j.fst) j.snd) = …
  simp only [sum_sigma, mul_sum, sum_mul]; congr! 1; rw [sum_comm]; congr! 3; /-> x✝³ : Fin k;  a✝³ : x✝³ ∈ univ;  x✝² : Fin k;  a✝² : x✝² ∈ univ;  a✝¹ : x✝¹ ∈ range (n (x x✝³));  a✝ : x✝ ∈ range (n (x x✝²))  ⊢ v x✝³ * c (x x✝³) x✝¹ * K (g (x x✝³) x✝¹) (g (x x✝²) x✝) * (v x✝² * c (x x✝²) x✝) = v x✝³ * (c (x x✝³) x✝¹ * (c (x x✝²) x✝ * K (g (x x✝³) x✝¹) (g (x x✝²) x✝))) * v x✝² -/ ring
end Sos
end
end

-- Module Block
section
noncomputable section
namespace Sos
open QM Finset Numerics SpinOrbitals
theorem scg {n : ℕ} {f g : ℕ → ℝ} (h : ∀ i < n, f i = g i) : ∑ i ∈ range n, f i = ∑ i ∈ range n, g i :=
  sum_congr rfl fun i hi => h i (mem_range.1 hi)
theorem quad_congr' {n A B x y} (h : ∀ i < n, ∀ j < n, x i * A i j * x j = y i * B i j * y j) : quad n A x = quad n B y :=
  scg fun i hi => scg (h i hi)
theorem quad_sym {n A} (x) : quad n (fun i j => A j i) x = quad n A x := by
  unfold quad; rw [sum_comm]; congr! 2; ring
theorem psd_low {n} {A B : ℕ → ℕ → ℝ} (h : psd n fun i j => if i < j then 0 else if i = j then A i j else 2 * A i j)
    (e : ∀ i < n, ∀ j < n, A i j = B i j) (s : ∀ i j, B i j = B j i) : psd n B := …  -- left out, as it's much like another proof
theorem quad_lin {n} (A : ℕ → ℕ → ℝ) (c) : quad n A c = ∑ k ∈ range n, c k * ∑ i ∈ range n, c i * A i k := by
  simp only [quad, mul_sum]; rw [sum_comm]; congr! 2; /-> a✝¹ : x✝¹ ∈ range n;  a✝ : x✝ ∈ range n  ⊢ c x✝ * A x✝ x✝¹ * c x✝¹ = c x✝¹ * (c x✝ * A x✝ x✝¹) -/ ring
theorem inv_le {n} {V Y : ℕ → ℕ → ℝ} {m : ℕ → ℝ} {ε : ℝ} (hε : 0 < ε)
    (h : psd n fun a b => V a b * m b - ∑ i ∈ range n, ∑ j ∈ range n, V a i * Y i j * V b j - if a = b then ε else 0) (y : ℕ → ℝ) :
    ∃ c : ℕ → ℝ, quad n Y y ≤ 2 * ∑ i ∈ range n, c i * m i * y i - quad n (fun a b => V a b * m b) c := by
  have k (c y : ℕ → ℝ) (e : ∀ i < n, ∑ a ∈ range n, c a * V a i = y i) : quad n (fun a b => V a b * m b) c = ∑ i ∈ range n, c i * m i * y i := by
    rw [quad_lin]; refine scg fun i hi => ?_; simp only [← mul_assoc, ← sum_mul, e i hi]; /-> i : ℕ;  hi : i < n  ⊢ c i * y i * m i = c i * m i * y i -/ ring
  have l (c y : ℕ → ℝ) (e : ∀ i < n, ∑ a ∈ range n, c a * V a i = y i) : quad n Y y + ε * ∑ i ∈ range n, c i ^ 2 ≤ ∑ i ∈ range n, c i * m i * y i := by
    have h1 : 0 ≤ quad n _ c := h c
    --> h1 : 0 ≤ quad n (fun a b => V a b * m b - ∑ i ∈ range n, ∑ j ∈ range n, V a i * Y i j * V b j - if a = b then ε else 0) c
    have h2 : quad n Y y = quad n (fun a b => ∑ i ∈ range n, ∑ j ∈ range n, V a i * Y i j * V b j) c :=
      (quad_congr' fun i hi j hj => by rw [e i hi, e j hj]).trans (quad_conj (range n) V c)
    rw [quad_sub, quad_sub, k c y e, quad_diagonal, ← mul_sum] at h1; /-> h1 : 0 ≤ ∑ i ∈ range n, c i * m i * y i - quad n (fun a b => …) c - ε * ∑ i ∈ range n, c i ^ 2 -/ linarith
  let L := Matrix.vecMulLinear (Matrix.of fun i j : Fin n => V i j)
  let ex (c : Fin n → ℝ) (i : ℕ) : ℝ := if h : i < n then c ⟨i, h⟩ else 0
  have e (c i) (hi : i < n) : ∑ a ∈ range n, ex c a * V a i = L c ⟨i, hi⟩ := by simp [sum_range, ex, L, Matrix.vecMul, dotProduct]
  have inj : Function.Injective L := (injective_iff_map_eq_zero L).2 fun c hc => by
    --> c : Fin n → ℝ;  hc : L c = 0  ⊢ c = 0
    have := l (ex c) 0 fun i hi => by rw [e c i hi, hc]; /-> i : ℕ;  hi : i < n  ⊢ 0 ⟨i, hi⟩ = 0 i -/ rfl
    --> this : quad n Y 0 + ε * ∑ i ∈ range n, ex c i ^ 2 ≤ ∑ i ∈ range n, ex c i * m i * 0 i
    simp [quad, sum_range, ex] at this
    --> this : ε * ∑ x, c x ^ 2 ≤ 0
    have z := (sum_eq_zero_iff_of_nonneg fun i _ => sq_nonneg (c i)).1 (le_antisymm (nonpos_of_mul_nonpos_right this hε) (by positivity))
    --> z : ∀ i ∈ univ, c i ^ 2 = 0
    ext i; /-> i : Fin n  ⊢ c i = 0 i -/ simpa using z i
  obtain ⟨c, hc⟩ := LinearMap.surjective_of_injective inj fun i => y i
  --> c : Fin n → ℝ;  hc : L c = fun i => y ↑i
  have e' (i hi) : _ = y i := (e c i hi).trans (congrFun hc _)
  --> e' : ∀ i < n, ∑ a ∈ range n, ex c a * V a i = y i
  have : 0 ≤ ε * ∑ i ∈ range n, ex c i ^ 2 := by positivity
  exact ⟨ex c, by linarith [k _ _ e', l _ _ e']⟩
theorem sum_sub {n a l : ℕ} {f : ℕ → ℝ} (g : ℕ → ℝ) (h : a + l ≤ n) (z : ∀ k < n, k < a ∨ a + l ≤ k → f k = 0) :
    ∑ k ∈ range l, f (a + k) * g (a + k) = ∑ k ∈ range n, f k * g k := by
  rw [← sum_subset (s₁ := Ico a (a+l)) (s₂ := range n) (by intro; simp; omega) (by intro k; simp; grind), sum_Ico_eq_sum_range]; /-> ⊢ ∑ k ∈ range l, f (a + k) * g (a + k) = ∑ k ∈ range (a + l - a), f (a + k) * g (a + k) -/ simp

def BL (M : ℕ) (K : T4) : LinearMap.BilinForm ℝ (ℕ → ℕ → ℝ) := LinearMap.mk₂ ℝ (bil M K)
  (by intros; simp [bil, ← s4_add, add_mul, mul_add]) (by intros; simp only [bil, smul_eq_mul, ← s4_mul, Pi.smul_apply]; congr! 5; /-> c✝ : ℝ;  m✝ n✝ : ℕ → ℕ → ℝ  ⊢ K x✝³ x✝² x✝¹ x✝ * (c✝ * m✝ x✝³ x✝² * n✝ x✝¹ x✝) = c✝ * (K x✝³ x✝² x✝¹ x✝ * (m✝ x✝³ x✝² * n✝ x✝¹ x✝)) -/ ring)
  (by intros; simp [bil, ← s4_add, mul_add]) (by intros; simp only [bil, smul_eq_mul, ← s4_mul, Pi.smul_apply]; congr! 5; /-> c✝ : ℝ;  m✝ n✝ : ℕ → ℕ → ℝ  ⊢ K x✝³ x✝² x✝¹ x✝ * (m✝ x✝³ x✝² * (c✝ * n✝ x✝¹ x✝)) = c✝ * (K x✝³ x✝² x✝¹ x✝ * (m✝ x✝³ x✝² * n✝ x✝¹ x✝)) -/ ring)
def un (p q : ℕ) : ℕ → ℕ → ℝ := fun a b => if a = p ∧ b = q then 1 else 0
def sg (b : ℕ) : ℝ := if b % 2 = 0 then 1 else -1
def II : T4 := fun p q r s => if p = r ∧ q = s then 1 else 0
def Good (cl : ℕ → ℕ → ℕ) (K : T4) := (∀ p q r s, K q p s r = K p q r s) ∧ ∀ p q r s, cl p q ≠ cl r s → K p q r s = 0
def B2 (P Q : ℕ → ℕ → ℕ) (K : T4) (b i j : ℕ) := K (P b i) (Q b i) (P b j) (Q b j) + sg b * K (P b i) (Q b i) (Q b j) (P b j)
theorem blocks {M : ℕ} {n : ℕ → ℕ} {P Q cl : ℕ → ℕ → ℕ} {U Y : T4} (cs : ∀ p q, cl p q = cl q p) (hU : Good cl U) (hY : Good cl Y)
    (h1 : ∀ b < 8, ∀ i < n b, P b i < M ∧ Q b i < M ∧ cl (P b i) (Q b i) = b / 2)
    (h2 : ∀ p < M, ∀ q < p + 1, ∀ e < 2, (p = q ∧ e = 1) ∨ ∃ b < 8, ∃ i < n b, b % 2 = e ∧ P b i = p ∧ Q b i = q)
    {I : T4} (hI : Good cl I)
    (h3 : ∀ b < 8, ∀ y, ∃ c, quad (n b) (B2 P Q Y b) y ≤ 2 * s2 (n b) (fun i j => c i * B2 P Q I b i j * y j) - quad (n b) (B2 P Q U b) c) (y) :
    ∃ c, bil M Y y y ≤ 2 * bil M I c y - bil M U c c := by
  let v (b i) := un (P b i) (Q b i) + sg b • un (Q b i) (P b i)
  let L (c : ℕ → ℕ → ℝ) := ∑ b ∈ range 8, ∑ i ∈ range (n b), c b i • v b i
  have uu (K p q r s) (_ : p < M) (_ : q < M) (_ : r < M) (_ : s < M) : BL M K (un p q) (un r s) = K p q r s := by
    simp [BL, bil, s4, un, ite_and, ‹p < M›, ‹q < M›, ‹r < M›, ‹s < M›]
  have key {K} (hK : Good cl K) (c d) : bil M K (L c) (L d) = ∑ b ∈ range 8, 2 * s2 (n b) fun i j => c b i * B2 P Q K b i j * d b j := by
    change BL M K _ _ = _
    --> ⊢ ((BL M K) (L c)) (L d) = ∑ b ∈ range 8, 2 * s2 (n b) fun i j => c b i * B2 P Q K b i j * d b j
    simp only [L, LinearMap.BilinForm.sum_left, s2, mul_sum]
    --> ⊢ ∑ x ∈ range 8, ∑ i ∈ range (n x), ((BL M K) (c x i • v x i)) (∑ b ∈ range 8, ∑ i ∈ range (n b), d b i • v b i) = ∑ x ∈ range 8, ∑ x_1 ∈ range (n x), ∑ i ∈ range (n x), 2 * (c x x_1 * B2 P Q K x x_1 i * d x i)
    refine scg fun b hb => scg fun i hi => ?_
    --> b : ℕ;  hb : b < 8;  i : ℕ;  hi : i < n b
    --> ⊢ ((BL M K) (c b i • v b i)) … = ∑ i_1 ∈ range (n b), 2 * (c b i * B2 P Q K b i i_1 * d b i_1)
    obtain ⟨a1, a2, a3⟩ := h1 b hb i hi
    --> a1 : P b i < M;  a2 : Q b i < M;  a3 : cl (P b i) (Q b i) = b / 2
    have e (b') (hb' : b' < 8) (j) (hj : j < n b') : BL M K (c b i • v b i) (d b' j • v b' j) = if b' = b then 2 * (c b i * B2 P Q K b i j * d b j) else 0 := by
      obtain ⟨b1, b2, b3⟩ := h1 b' hb' j hj
      --> b1 : P b' j < M;  b2 : Q b' j < M;  b3 : cl (P b' j) (Q b' j) = b' / 2
      simp (disch := assumption) only [v, map_add, map_smul, LinearMap.add_apply, LinearMap.smul_apply, uu, smul_eq_mul, hK.1 (P b i) (Q b i)]
      --> ⊢ d b' j * (c b i * (K (P b i) (Q b i) (P b' j) (Q b' j) + sg b * K (P b i) (Q b i) (Q b' j) (P b' j)) + sg b' * (c b i * (K (P b i) (Q b i) (Q b' j) (P b' j) + sg b * K (P b i) (Q b i) (P b' j) (Q b' j)))) = …
      split_ifs with e
      --> e : b' = b
      --> ⊢ d b' j * (c b i * (K (P b i) (Q b i) (P b' j) (Q b' j) + sg b * K (P b i) (Q b i) (Q b' j) (P b' j)) + sg b' * (c b i * (K (P b i) (Q b i) (Q b' j) (P b' j) + sg b * K (P b i) (Q b i) (P b' j) (Q b' j)))) = 2 * (c b i * B2 P Q K b i j * d b j)
      · subst e; unfold B2 sg; /-> hb : b' < 8;  hi : i < n b';  a1 : P b' i < M;  a2 : Q b' i < M;  a3 : cl (P b' i) (Q b' i) = b' / 2  ⊢ (long) -/ split_ifs <;> ring
      --> e : ¬b' = b
      --> ⊢ d b' j * (c b i * (K (P b i) (Q b i) (P b' j) (Q b' j) + sg b * K (P b i) (Q b i) (Q b' j) (P b' j)) + sg b' * (c b i * (K (P b i) (Q b i) (Q b' j) (P b' j) + sg b * K (P b i) (Q b i) (P b' j) (Q b' j)))) = 0
      by_cases f : b / 2 = b' / 2
      --> f : b / 2 = b' / 2
      · unfold sg; /-> ⊢ d b' j * (c b i * (K (P b i) (Q b i) (P b' j) (Q b' j) + (if b % 2 = 0 then 1 else -1) * K (P b i) (Q b i) (Q b' j) (P b' j)) + (if b' % 2 = 0 then 1 else -1) * (c b i * (K (P b i) (Q b i) (Q b' j) (P b' j) + (if b % 2 = 0 then 1 else -1) * K (P b i) (Q b i) (P b' j) (Q b' j)))) = 0 -/ split_ifs <;> first | omega | ring
      --> f : ¬b / 2 = b' / 2
      rw [hK.2 _ _ _ _ (by omega), hK.2 _ _ _ _ (by rw [cs (Q b' j)]; omega)]; /-> ⊢ d b' j * (c b i * (0 + sg b * 0) + sg b' * (c b i * (0 + sg b * 0))) = 0 -/ ring
    simp only [map_sum]
    --> ⊢ ∑ x ∈ range 8, ∑ x_1 ∈ range (n x), ((BL M K) (c b i • v b i)) (d x x_1 • v x x_1) = …
    rw [scg fun b' hb' => scg (e b' hb')]; /-> ⊢ (∑ i_1 ∈ range 8, ∑ i_2 ∈ range (n i_1), if i_1 = b then 2 * (c b i * B2 P Q K b i i_2 * d b i_2) else 0) = … -/ simp [hb]
  let S : Submodule ℝ (ℕ → ℕ → ℝ) := LinearMap.range (⟨⟨L, by simp [L, add_smul, sum_add_distrib]⟩, by simp [L, smul_sum, mul_smul]⟩ : (ℕ → ℕ → ℝ) →ₗ[ℝ] _)
  have m1 (p) (hp : p < M) (q) (hq : q < p + 1) (e) (he : e < 2) : un p q + sg e • un q p ∈ S := by
    obtain ⟨rfl, rfl⟩ | ⟨b, hb, i, hi, rfl, rfl, rfl⟩ := h2 p hp q hq e he
    --> hq : p < p + 1;  he : 1 < 2  ⊢ un p p + sg 1 • un p p ∈ S
    · simp [sg]
    --> b : ℕ;  hb : b < 8;  i : ℕ;  hi : i < n b;  he : b % 2 < 2;  hp : P b i < M;  hq : Q b i < P b i + 1
    --> ⊢ un (P b i) (Q b i) + sg (b % 2) • un (Q b i) (P b i) ∈ S
    exact ⟨un b i, by simp [L, un, ite_and, hb, hi]; /-> ⊢ v b i = un (P b i) (Q b i) + sg (b % 2) • un (Q b i) (P b i) -/ simp [v, sg]⟩
  have m2 (p) (hp : p < M) (q) (hq : q < p + 1) : un p q ∈ S ∧ un q p ∈ S := by
    have a := m1 p hp q hq 0 (by simp); have b := m1 p hp q hq 1 (by simp)
    --> a : un p q + sg 0 • un q p ∈ S;  b : un p q + sg 1 • un q p ∈ S
    simp [sg] at a b
    --> a : un p q + un q p ∈ S;  b : un p q + -un q p ∈ S
    constructor
    --> ⊢ un p q ∈ S
    · convert S.smul_mem (1/2) (S.add_mem a b) using 1; /-> ⊢ un p q = (1 / 2) • (un p q + un q p + (un p q + -un q p)) -/ module
    --> ⊢ un q p ∈ S
    · convert S.smul_mem (1/2) (S.sub_mem a b) using 1; /-> ⊢ un q p = (1 / 2) • (un p q + un q p - (un p q + -un q p)) -/ module
  obtain ⟨η, hη : L η = _⟩ : ∑ p ∈ range M, ∑ q ∈ range M, y p q • un p q ∈ S := S.sum_mem fun p hp => S.sum_mem fun q hq => S.smul_mem _ (by
    --> p : ℕ;  hp : p ∈ range M;  q : ℕ;  hq : q ∈ range M  ⊢ un p q ∈ S
    rcases le_total p q with h | h
    --> h : p ≤ q
    exacts [(m2 q (mem_range.1 hq) p (by omega)).2, (m2 p (mem_range.1 hp) q (by omega)).1])
  have ey (p q) (hp : p < M) (hq : q < M) : y p q = L η p q := by simp [hη, un, ite_and, hp, hq]
  choose! c hc using fun b hb => h3 b hb (η b)
  --> c : ℕ → ℕ → ℝ
  --> hc : ∀ b < 8, quad (n b) (B2 P Q Y b) (η b) ≤ (2 * s2 (n b) fun i j => c b i * B2 P Q I b i j * η b j) - quad (n b) (B2 P Q U b) (c b)
  use L c
  --> ⊢ bil M Y y y ≤ 2 * bil M I (L c) y - bil M U (L c) (L c)
  rw [show bil M Y y y = bil M Y (L η) (L η) from s4_congr (by intros; /-> a✝³ : p✝ < M;  a✝² : q✝ < M;  a✝¹ : r✝ < M;  a✝ : s✝ < M  ⊢ Y p✝ q✝ r✝ s✝ * (y p✝ q✝ * y r✝ s✝) = Y p✝ q✝ r✝ s✝ * (L η p✝ q✝ * L η r✝ s✝) -/ rw [ey, ey] <;> assumption),
    show bil M I (L c) y = bil M I (L c) (L η) from s4_congr (by intros; rw [ey] <;> assumption), key hY, key hU, key hI, mul_sum, ← sum_sub_distrib]
  --> ⊢ (∑ b ∈ range 8, 2 * s2 (n b) fun i j => η b i * B2 P Q Y b i j * η b j) ≤ ∑ x ∈ range 8, (2 * (2 * s2 (n x) fun i j => c x i * B2 P Q I x i j * η x j) - 2 * s2 (n x) fun i j => c x i * B2 P Q U x i j * c x j)
  refine sum_le_sum fun b hb => ?_
  --> b : ℕ;  hb : b ∈ range 8
  --> ⊢ (2 * …) ≤ 2 * (2 * s2 (n b) fun i j => c b i * B2 P Q I b i j * η b j) - 2 * s2 (n b) fun i j => c b i * B2 P Q U b i j * c b j
  have := hc b (mem_range.1 hb); simp only [quad, s2] at *; linarith

theorem oneblock {n} {V Y U I Z : ℕ → ℕ → ℝ} {m ν : ℕ → ℝ} {ε : ℝ} {lo ln : ℕ → ℕ} (hε : 0 < ε)
    (h : psd n fun a b => if a < b then 0 else if a = b then (V a b * m b - ∑ j ∈ range (ln b), V b (lo b + j) * ∑ i ∈ range (ln a), V a (lo a + i) * Z (lo b + j) (lo a + i) - if a = b then ε else 0)
      else 2 * (V a b * m b - ∑ j ∈ range (ln b), V b (lo b + j) * ∑ i ∈ range (ln a), V a (lo a + i) * Z (lo b + j) (lo a + i) - if a = b then ε else 0))
    (z : ∀ i < n, lo i + ln i ≤ n ∧ ∀ k < n, k < lo i ∨ lo i + ln i ≤ k → V i k = 0)
    (hU : ∀ i j, V i j * m j = U i j) (sU : ∀ i j, U i j = U j i) (hν : ∀ i, ν i ≠ 0)
    (hZ : ∀ i j, Z i j = (Y i j + Y j i) / (2 * ν i * ν j)) (hI : ∀ i < n, ∀ j < n, I i j = if i = j then m i * ν i else 0) (y) :
    ∃ c, quad n Y y ≤ 2 * s2 n (fun i j => c i * I i j * y j) - quad n U c := by
  have sZ (i j) : Z i j = Z j i := by rw [hZ, hZ]; /-> ⊢ (Y i j + Y j i) / (2 * ν i * ν j) = (Y j i + Y i j) / (2 * ν j * ν i) -/ ring
  obtain ⟨c, hc⟩ := inv_le (V := V) (Y := Z) (m := m) hε (psd_low h (fun a ha b hb => by
    --> a : ℕ;  ha : a < n;  b : ℕ;  hb : b < n
    --> ⊢ (V a b * m b - ∑ j ∈ range (ln b), V b (lo b + j) * ∑ i ∈ range (ln a), V a (lo a + i) * Z (lo b + j) (lo a + i) - if a = b then ε else 0) = V a b * m b - ∑ i ∈ range n, ∑ j ∈ range n, V a i * Z i j * V b j - if a = b then ε else 0
    rw [sum_sub (fun j => ∑ i ∈ range (ln a), V a (lo a + i) * Z j (lo a + i)) (z b hb).1 (z b hb).2, sum_comm]
    --> ⊢ (V a b * m b - ∑ k ∈ range n, V b k * ∑ i ∈ range (ln a), V a (lo a + i) * Z k (lo a + i) - if a = b then ε else 0) = V a b * m b - ∑ y ∈ range n, ∑ x ∈ range n, V a x * Z x y * V b y - if a = b then ε else 0
    congr! 3 with j; rw [sum_sub (Z j) (z a ha).1 (z a ha).2, mul_sum]; congr! 1; rw [sZ]; ring) fun a b => by
      --> a b : ℕ
      --> ⊢ (V a b * m b - ∑ i ∈ range n, ∑ j ∈ range n, V a i * Z i j * V b j - if a = b then ε else 0) = V b a * m a - ∑ i ∈ range n, ∑ j ∈ range n, V b i * Z i j * V a j - if b = a then ε else 0
      rw [hU, hU, sU, sum_comm]; simp only [eq_comm (a := a)]; congr! 4; rw [sZ]; ring) fun i => ν i * y i
  --> c : ℕ → ℝ
  --> hc : (quad n Z fun i => ν i * y i) ≤ 2 * ∑ i ∈ range n, c i * m i * (ν i * y i) - quad n (fun a b => V a b * m b) c
  use c; simp only [hU] at hc
  --> hc : (quad n Z fun i => ν i * y i) ≤ 2 * ∑ i ∈ range n, c i * m i * (ν i * y i) - quad n (fun a b => U a b) c
  refine le_trans (le_of_eq ?_) (hc.trans_eq (congrArg (2 * · - _) (Eq.symm ?_)))
  --> ⊢ quad n Y y = quad n Z fun i => ν i * y i
  · rw [quad_congr' (A := Z) (B := fun i j => 1/2 * (Y i j + Y j i)) (y := y) fun i _ j _ => by have := hν i; have := hν j; rw [hZ]; /-> i : ℕ;  x✝¹ : i < n;  j : ℕ;  x✝ : j < n;  this✝ : ν i ≠ 0;  this : ν j ≠ 0  ⊢ ν i * y i * ((Y i j + Y j i) / (2 * ν i * ν j)) * (ν j * y j) = y i * (1 / 2 * (Y i j + Y j i)) * y j -/ field_simp,
      quad_mul, quad_add, quad_sym (A := Y)]; /-> ⊢ quad n Y y = 1 / 2 * (quad n Y y + quad n Y y) -/ ring
  --> ⊢ (s2 n fun i j => c i * I i j * y j) = ∑ i ∈ range n, c i * m i * (ν i * y i)
  · refine scg fun i hi => ?_
    --> i : ℕ;  hi : i < n  ⊢ ∑ q ∈ range n, (fun i j => c i * I i j * y j) i q = c i * m i * (ν i * y i)
    rw [scg fun j hj => by beta_reduce; rw [hI i hi j hj]]; simp [hi]; /-> ⊢ c i * (m i * ν i) * y i = c i * m i * (ν i * y i) -/ ring
end Sos
end
end

-- Module U_Prim
def U_Prim.Facts : Prop :=
  (∀ «u» : ℕ, «u» < (Numerics.«U_np») → (∀ «k» : ℕ, «k» < (3 : ℕ) → (((Numerics.«U_ish» (Numerics.«U_iid» «u» «k»)) = (Numerics.«U_sh» «u»)) ∧ ((Numerics.«U_ipw» (Numerics.«U_iid» «u» «k»)) = (Numerics.«U_pl» «u» «k»))))) ∧
  (∀ «u» : ℕ, «u» < (Numerics.«U_np») → (∀ «v» : … (the rest restates the numerics in Lean)
section
noncomputable section
namespace Sos
open QM Finset Numerics Real
theorem U_ex_pos (s) : 0 < U_ex s := by unfold U_ex; /-> ⊢ 0 < if 0 < U_se s then U_se s else 1 -/ split_ifs <;> simp [*]
theorem U_pe_pos (s) : 0 < U_pe s := add_pos (U_ex_pos _) (U_ex_pos _)
def U_b (u : ℕ) : Space → ℝ := gto (U_ex (U_sh u)) (RN (U_sc (U_sh u))) fun k => U_pl u k
@[fun_prop] theorem U_b_tr (u) : Trial (U_b u) := trial_gto (U_ex_pos _)
def U_P (s : ℕ) : Space := .toLp 2 fun k => U_pc s k
def U_h (h : ℕ) (x : Space) : ℝ := hermiteGauss (U_pe (U_hs h)) (fun k => U_ht h k) (U_P (U_hs h) - x)
@[fun_prop] theorem U_h_tr (h) : Trial (U_h h) := trial_hermiteGauss (U_pe_pos _) (by fun_prop)
def U_sum (u v : ℕ) (F : ℕ → ℝ) : ℝ := ∑ x ∈ range (U_pl u 0 + U_pl v 0 + 1), U_E (U_iid u 0) (U_iid v 0) 0 x *
  ∑ y ∈ range (U_pl u 1 + U_pl v 1 + 1), U_E (U_iid u 1) (U_iid v 1) 1 y * ∑ z ∈ range (U_pl u 2 + U_pl v 2 + 1), U_E (U_iid u 2) (U_iid v 2) 2 z * F (U_hid u v x y z)
theorem U_mul (f : U_Prim.Facts) {u v} (hu : u < U_np) (hv : v < U_np) (w) : U_b u w * U_b v w = U_sum u v (U_h · w) := by
  obtain ⟨f1, f2, f3, -⟩ := f
  --> f1 : ∀ u < U_np, ∀ k < 3, U_ish (U_iid u k) = U_sh u ∧ U_ipw (U_iid u k) = U_pl u k
  --> f2 : ∀ u < U_np, ∀ v < U_np, U_spa (U_spi (U_sh u) (U_sh v)) = U_sh u ∧ U_spb (U_spi (U_sh u) (U_sh v)) = U_sh v ∨ U_spa (U_spi (U_sh u) (U_sh v)) = U_sh v ∧ U_spb (U_spi (U_sh u) (U_sh v)) = U_sh u
  --> f3 : ∀ u < U_np, ∀ v < U_np, ∀ x < U_pl u 0 + U_pl v 0 + 1, ∀ y < U_pl u 1 + U_pl v 1 + 1, ∀ z < U_pl u 2 + U_pl v 2 + 1, U_hs (U_hid u v x y z) = U_spi (U_sh u) (U_sh v) ∧ U_ht (U_hid u v x y z) 0 = x ∧ U_ht (U_hid u v x y z) 1 = y ∧ U_ht (U_hid u v x y z) 2 = z
  have e (k t) (hk : k < 3) (ht : t < U_pl u k + U_pl v k + 1) : U_E (U_iid u k) (U_iid v k) k t = qm_product (U_ex (U_sh u)) (XN (U_sc (U_sh u)) k) (U_pl u k) (U_ex (U_sh v)) (XN (U_sc (U_sh v)) k) (U_pl v k) t := by
    simp only [U_E, f1 u hu k hk, f1 v hv k hk]; /-> ⊢ (if U_pl u k + U_pl v k < t then 0 else …) = qm_product (U_ex (U_sh u)) (XN (U_sc (U_sh u)) k) (U_pl u k) (U_ex (U_sh v)) (XN (U_sc (U_sh v)) k) (U_pl v k) t -/ rw [if_neg (by omega)]
  rw [U_b, U_b, gto_mul (add_pos (U_ex_pos _) (U_ex_pos _))]
  --> ⊢ (hermiteSum (U_ex (U_sh u)) (RN (U_sc (U_sh u))) (fun k => U_pl u ↑k) (U_ex (U_sh v)) (RN (U_sc (U_sh v))) (fun k => U_pl v ↑k) fun t => hermiteGauss (U_ex (U_sh u) + U_ex (U_sh v)) t (productCentre (U_ex (U_sh u)) (RN (U_sc (U_sh u))) (U_ex (U_sh v)) (RN (U_sc (U_sh v))) - w)) = U_sum u v fun x => U_h x w
  refine scg fun x hx => congrArg₂ _ (e 0 x (by simp) hx).symm <| scg fun y hy => congrArg₂ _ (e 1 y (by simp) hy).symm <| scg fun z hz => congrArg₂ _ (e 2 z (by simp) hz).symm ?_
  --> x : ℕ;  hx : x < (fun k => U_pl u ↑k) 0 + (fun k => U_pl v ↑k) 0 + 1;  y : ℕ
  --> hy : y < (fun k => U_pl u ↑k) 1 + (fun k => U_pl v ↑k) 1 + 1;  z : ℕ
  --> hz : z < (fun k => U_pl u ↑k) 2 + (fun k => U_pl v ↑k) 2 + 1
  --> ⊢ (fun t => …) ![x, y, z] = (fun x => U_h x w) (U_hid u v x y z)
  obtain ⟨a, b, c, d⟩ := f3 u hu v hv x hx y hy z hz
  --> a : U_hs (U_hid u v x y z) = U_spi (U_sh u) (U_sh v);  b : U_ht (U_hid u v x y z) 0 = x
  --> c : U_ht (U_hid u v x y z) 1 = y;  d : U_ht (U_hid u v x y z) 2 = z
  have : (fun k : Fin 3 => U_ht (U_hid u v x y z) k) = ![x,y,z] := by ext k; /-> k : Fin 3  ⊢ U_ht (U_hid u v x y z) ↑k = ![x, y, z] k -/ fin_cases k <;> assumption
  simp only [U_h, a, this]
  --> ⊢ hermiteGauss (U_ex (U_sh u) + U_ex (U_sh v)) ![x, y, z] … = hermiteGauss (U_pe (U_spi (U_sh u) (U_sh v))) ![x, y, z] (U_P (U_spi (U_sh u) (U_sh v)) - w)
  rcases f2 u hu v hv with h | h <;> simp only [U_P, U_pc, U_pe, h, productCentre, RN_ap, add_comm]
theorem U_pot (f : U_Prim.Facts) {u v} (hu : u < U_np) (hv : v < U_np) {V : Space → ℝ} (hV : Weight V) :
    ∫ x, V x * (U_b u x * U_b v x) = U_sum u v fun h => ∫ x, V x * U_h h x := by
  refine ((HI.lin _ _ fun x _ => HI.lin _ _ fun y _ => HI.lin _ _ fun z _ => (⟨by fun_prop, rfl⟩ : HI (fun w => V w * U_h (U_hid u v x y z) w) _)).cg (fun w => ?_) rfl).2
  --> w : Space
  --> ⊢ ∑ i ∈ range (U_pl u 0 + U_pl v 0 + 1), U_E (U_iid u 0) (U_iid v 0) 0 i * ∑ i_1 ∈ range (U_pl u 1 + U_pl v 1 + 1), U_E (U_iid u 1) (U_iid v 1) 1 i_1 * ∑ i_2 ∈ range (U_pl u 2 + U_pl v 2 + 1), U_E (U_iid u 2) (U_iid v 2) 2 i_2 * (V w * U_h (U_hid u v i i_1 i_2) w) = V w * (U_b u w * U_b v w)
  simp only [U_mul f hu hv, U_sum, mul_sum, mul_left_comm (V w)]
end Sos
end
end

-- Module Cid
section
noncomputable section
namespace Cid
open QM Finset
variable {V : Type} [AddCommGroup V] [Module ℝ V] {A I : Type} [Fintype A] [Fintype I] [DecidableEq A] [DecidableEq I]
def de (a b : A) : ℝ := if a = b then 1 else 0
structure Modes (B : LinearMap.BilinForm ℝ V) (p P : A → Module.End ℝ V) : Prop where
  sy : ∀ u v, B u v = B v u
  ad : ∀ a u v, B (P a u) v = B u (p a v)
  pp : ∀ a b v, p a (p b v) = -p b (p a v)
  PP : ∀ a b v, P a (P b v) = -P b (P a v)
  pP : ∀ a b v, p a (P b v) = de a b • v - P b (p a v)
def Gr (p P : A → Module.End ℝ V) (n : ℝ) (v : V) := ∑ a, P a (p a v) = n • v
variable {B : LinearMap.BilinForm ℝ V} {p P : A → Module.End ℝ V} {h H : I → Module.End ℝ V} {n k : ℝ} {u v : V}
theorem Gr.dn (m : Modes B p P) (g : Gr p P n v) (a) : Gr p P (n-1) (p a v) := by
  have := congrArg (p a) g
  --> this : (p a) (∑ a, (P a) ((p a) v)) = (p a) (n • v)
  simp [m.pP, m.pp a, de, sum_add_distrib] at this
  --> this : (p a) v + ∑ x, (P x) ((p x) ((p a) v)) = n • (p a) v
  rw [Gr, sub_smul, ← this]; /-> ⊢ ∑ a_1, (P a_1) ((p a_1) ((p a) v)) = (p a) v + ∑ x, (P x) ((p x) ((p a) v)) - 1 • (p a) v -/ simp
theorem Gr.up (m : Modes B p P) (g : Gr p P n v) (a) : Gr p P (n+1) (P a v) := by
  have := congrArg (P a) g
  --> this : (P a) (∑ a, (P a) ((p a) v)) = (P a) (n • v)
  simp only [map_sum, map_smul] at this
  --> this : ∑ x, (P a) ((P x) ((p x) v)) = n • (P a) v
  simp [Gr, m.pP, m.PP _ a, de, sum_add_distrib, add_smul, this, apply_ite, add_comm]
theorem Gr.ot (g : Gr p P n v) {X : Module.End ℝ V} (h1 : ∀ a v, p a (X v) = -X (p a v)) (h2 : ∀ a v, P a (X v) = -X (P a v)) : Gr p P n (X v) := by
  simpa [Gr, h1, h2] using congrArg X g
theorem Gr.ip (m : Modes B p P) (g : Gr p P n u) (v) : n * B u v = ∑ a, B (p a u) (p a v) := by
  simpa [m.ad] using (congrArg (B · v) g).symm
theorem Gr.rec' (m : Modes B p P) (g : Gr p P n u) (hn : n ≠ 0) (v) : B u v = ∑ a, n⁻¹ * B (p a u) (p a v) := by
  rw [← mul_sum, ← g.ip m]; /-> ⊢ (B u) v = n⁻¹ * (n * (B u) v) -/ field_simp
theorem Gr.or (m : Modes B p P) (g : Gr p P n u) (f : Gr p P k v) (e : n ≠ k) : B u v = 0 := by
  have a := g.ip m v; have b := f.ip m u
  --> a : n * (B u) v = ∑ a, (B ((p a) u)) ((p a) v);  b : k * (B v) u = ∑ a, (B ((p a) v)) ((p a) u)
  simp only [m.sy v, m.sy (p _ v), ← a] at b
  --> b : k * (B u) v = n * (B u) v
  simpa [e.symm] using b
theorem Gr.sum {X} [Fintype X] {f : X → V} (g : ∀ x, Gr p P n (f x)) : Gr p P n (∑ x, f x) := by
  simp only [Gr, map_sum, smul_sum]; rw [sum_comm]; /-> ⊢ ∑ y, ∑ x, (P x) ((p x) (f y)) = ∑ x, n • f x -/ exact sum_congr rfl fun x _ => g x
theorem Gr.smul (g : Gr p P n v) (c : ℝ) : Gr p P n (c • v) := by
  unfold Gr at *; simp only [map_smul, ← smul_sum, g]; /-> g : ∑ a, (P a) ((p a) v) = n • v  ⊢ c • n • v = n • c • v -/ exact smul_comm ..
def AC (p : A → Module.End ℝ V) (h : I → Module.End ℝ V) := ∀ a i v, p a (h i v) = -h i (p a v)
theorem AC.s (e : AC p h) : AC h p := fun i a v => by rw [e]; /-> ⊢ (h i) ((p a) v) = - -(h i) ((p a) v) -/ simp
def DD (P : A → Module.End ℝ V) (H : I → Module.End ℝ V) (Φ : V) (T : A → A → I → I → ℝ) : V :=
  ∑ a, ∑ b, ∑ i, ∑ j, (T a b i j / 4) • P a (P b (H j (H i Φ)))
def nrm (T : A → A → I → I → ℝ) := 1 + ∑ a, ∑ b, ∑ i, ∑ j, T a b i j * T a b i j / 4
def gp (T : A → A → I → I → ℝ) (a c : A) := ∑ b, ∑ i, ∑ j, T a b i j * T c b i j / 2
def gh (T : A → A → I → I → ℝ) (i k : I) := ∑ a, ∑ b, ∑ j, T a b i j * T a b k j / 2
structure Rdm (B : LinearMap.BilinForm ℝ V) (p : A → Module.End ℝ V) (H : I → Module.End ℝ V) (Ψ : V) (T : A → A → I → I → ℝ) : Prop where
  n : B Ψ Ψ = nrm T
  vv : ∀ a c, B (p a Ψ) (p c Ψ) = gp T a c
  vo : ∀ a i, B (p a Ψ) (H i Ψ) = 0
  oo : ∀ i k, B (H i Ψ) (H k Ψ) = de i k * nrm T - gh T k i
  vvvv : ∀ a b c d, B (p b (p a Ψ)) (p d (p c Ψ)) = ∑ i, ∑ j, T a b i j * T c d i j / 2
  vvoo : ∀ a b i j, B (p b (p a Ψ)) (H j (H i Ψ)) = T a b i j
  vvvo : ∀ a b c i, B (p b (p a Ψ)) (H i (p c Ψ)) = 0
  vooo : ∀ a i j k, B (H i (p a Ψ)) (H k (H j Ψ)) = 0
  vovo : ∀ a i c k, B (H i (p a Ψ)) (H k (p c Ψ)) = de i k * gp T a c - ∑ b, ∑ j, T a b k j * T c b i j
  oooo : ∀ i j k l, B (H j (H i Ψ)) (H l (H k Ψ)) = (de i k * de j l - de i l * de j k) * nrm T - de j l * gh T k i - de i k * gh T l j + de i l * gh T k j + de j k * gh T l i + ∑ a, ∑ b, T a b i j * T a b k l / 2
theorem rdm (m : Modes B p P) (o : Modes B h H) (ph : AC p h) (pH : AC p H) (Ph : AC P h) (PH : AC P H) {Φ : V} (n1 : B Φ Φ = 1)
    (p0 : ∀ a, p a Φ = 0) (h0 : ∀ i, h i Φ = 0) {T : A → A → I → I → ℝ} (t1 : ∀ a b i j, T b a i j = -T a b i j) (t2 : ∀ a b i j, T a b j i = -T a b i j) : Rdm B p H (Φ + DD P H Φ T) T := by
  have g0 : Gr p P 0 Φ := by simp [Gr, p0]
  have f0 : Gr h H 0 Φ := by simp [Gr, h0]
  have gH {n v} (g : Gr p P n v) (i) := g.ot (pH · i) (PH · i)
  --> gH : ∀ {n : ℝ} {v : V}, Gr p P n v → ∀ (i : I), Gr p P n ((H i) v)
  have gk {n v} (g : Gr p P n v) (i) := g.ot (ph · i) (Ph · i)
  --> gk : ∀ {n : ℝ} {v : V}, Gr p P n v → ∀ (i : I), Gr p P n ((h i) v)
  have fP {n v} (g : Gr h H n v) (i) := g.ot (Ph.s · i) (PH.s · i)
  --> fP : ∀ {n : ℝ} {v : V}, Gr h H n v → ∀ (i : A), Gr h H n ((P i) v)
  have fp {n v} (g : Gr h H n v) (i) := g.ot (ph.s · i) (pH.s · i)
  --> fp : ∀ {n : ℝ} {v : V}, Gr h H n v → ∀ (i : A), Gr h H n ((p i) v)
  have g : Gr p P (0+1+1) (DD P H Φ T) := .sum fun a => .sum fun b => .sum fun i => .sum fun j => (((gH (gH g0 i) j).up m b).up m a).smul _
  have f : Gr h H (0+1+1) (DD P H Φ T) := .sum fun a => .sum fun b => .sum fun i => .sum fun j => (fP (fP ((f0.up o i).up o j) b) a).smul _
  unfold AC at ph pH Ph PH
  --> ph : ∀ (a : A) (i : I) (v : V), (p a) ((h i) v) = -(h i) ((p a) v)
  --> pH : ∀ (a : A) (i : I) (v : V), (p a) ((H i) v) = -(H i) ((p a) v)
  --> Ph : ∀ (a : A) (i : I) (v : V), (P a) ((h i) v) = -(h i) ((P a) v)
  --> PH : ∀ (a : A) (i : I) (v : V), (P a) ((H i) v) = -(H i) ((P a) v)
  have e (a b i j) : h j (h i (p b (p a (DD P H Φ T)))) = -T a b i j • Φ := by
    have k (c d k l) : h j (h i (p b (p a (P c (P d (H l (H k Φ))))))) = ((de a c * de b d - de a d * de b c) * (de i l * de j k - de i k * de j l)) • Φ := by
      simp only [m.pP, o.pP, pH, p0, h0, map_sub, map_smul, map_zero, neg_zero, sub_zero]; /-> ⊢ de a c • de b d • (de i l • de j k • Φ - de i k • de j l • Φ) - de a d • de b c • (de i l • de j k • Φ - de i k • de j l • Φ) = … -/ module
    simp only [DD, map_sum, map_smul, k, smul_smul, ← sum_smul]; congr 1
    --> ⊢ ∑ i_1, ∑ i_2, ∑ i_3, ∑ i_4, T i_1 i_2 i_3 i_4 / 4 * ((de a i_1 * de b i_2 - de a i_2 * de b i_1) * (de i i_4 * de j i_3 - de i i_3 * de j i_4)) = -T a b i j
    simp only [mul_sub, sub_mul, sum_sub_distrib]; simp [de]; rw [t1 a b, t1 a b, t2 a b i j]; /-> ⊢ -T a b i j / 4 - - -T a b i j / 4 - (T a b i j / 4 - -T a b i j / 4) = -T a b i j -/ ring
  generalize DD P H Φ T = D at *
  --> D : V;  g : Gr p P (0 + 1 + 1) D;  f : Gr h H (0 + 1 + 1) D
  --> e : ∀ (a b : A) (i j : I), (h j) ((h i) ((p b) ((p a) D))) = -T a b i j • Φ  ⊢ Rdm B p H (Φ + D) T
  have z : B Φ D = 0 := g0.or m g (by norm_num)
  have z' := (m.sy ..).trans z
  --> z' : (B D) Φ = 0
  have r4 (a b c d) : B (p b (p a D)) (p d (p c D)) = ∑ i, ∑ j, T a b i j * T c d i j / 2 := by
    rw [(fp (fp f a) b).rec' o (by norm_num)]; congr! 1 with i
    --> i : I;  a✝ : i ∈ univ
    --> ⊢ (0 + 1 + 1)⁻¹ * (B ((h i) ((p b) ((p a) D)))) ((h i) ((p d) ((p c) D))) = ∑ j, T a b i j * T c d i j / 2
    rw [((fp (fp f a) b).dn o i).rec' o (by norm_num), mul_sum]; congr! 1; simp [e, n1]; /-> a✝ : x✝ ∈ univ  ⊢ (1 + 1)⁻¹ * (T a b i x✝ * T c d i x✝) = T a b i x✝ * T c d i x✝ / 2 -/ ring
  have r2 (a c) : B (p a D) (p c D) = gp T a c := by rw [(g.dn m a).rec' m (by norm_num)]; /-> ⊢ ∑ a_1, (0 + 1 + 1 - 1)⁻¹ * (B ((p a_1) ((p a) D))) ((p a_1) ((p c) D)) = gp T a c -/ simp [r4, gp]
  have r0 : B (Φ + D) (Φ + D) = nrm T := by
    simp only [map_add, LinearMap.add_apply, z, z', n1, nrm, add_zero, zero_add]; rw [g.rec' m (by norm_num)]; simp only [r2, gp, mul_sum]; congr! 5; /-> x✝³ : A;  a✝³ : x✝³ ∈ univ;  x✝² : A;  a✝² : x✝² ∈ univ;  x✝¹ : I;  a✝¹ : x✝¹ ∈ univ;  x✝ : I;  a✝ : x✝ ∈ univ  ⊢ (0 + 1 + 1)⁻¹ * (T x✝³ x✝² x✝¹ x✝ * T x✝³ x✝² x✝¹ x✝ / 2) = T x✝³ x✝² x✝¹ x✝ * T x✝³ x✝² x✝¹ x✝ / 4 -/ ring
  have s4 (a c i k) : B (h i (p a D)) (h k (p c D)) = ∑ b, ∑ j, T a b i j * T c b k j := by
    rw [(gk (g.dn m a) i).rec' m (by norm_num)]; congr! 1 with b
    --> b : A;  a✝ : b ∈ univ
    --> ⊢ (0 + 1 + 1 - 1)⁻¹ * (B ((p b) ((h i) ((p a) D)))) ((p b) ((h k) ((p c) D))) = ∑ j, T a b i j * T c b k j
    rw [(fp ((fp f a).dn o i) b).rec' o (by norm_num), mul_sum]; congr! 1; simp [ph, e, n1]; /-> a✝ : x✝ ∈ univ  ⊢ T c b k x✝ * T a b i x✝ = T a b i x✝ * T c b k x✝ -/ ring
  have s2 (i k) : B (h i D) (h k D) = gh T i k := by
    rw [(gk g i).rec' m (by norm_num)]; simp only [ph, map_neg, LinearMap.neg_apply, neg_neg, s4, gh, mul_sum]; congr! 3; /-> x✝² : A;  a✝² : x✝² ∈ univ;  x✝¹ : A;  a✝¹ : x✝¹ ∈ univ;  a✝ : x✝ ∈ univ  ⊢ (0 + 1 + 1)⁻¹ * (T x✝² x✝¹ i x✝ * T x✝² x✝¹ k x✝) = T x✝² x✝¹ i x✝ * T x✝² x✝¹ k x✝ / 2 -/ ring
  have t4 (i j k l) : B (h j (h i D)) (h l (h k D)) = ∑ a, ∑ b, T a b i j * T a b k l / 2 := by
    rw [(gk (gk g i) j).rec' m (by norm_num)]; congr! 1 with a
    --> a : A;  a✝ : a ∈ univ
    --> ⊢ (0 + 1 + 1)⁻¹ * (B ((p a) ((h j) ((h i) D)))) ((p a) ((h l) ((h k) D))) = ∑ b, T a b i j * T a b k l / 2
    rw [((gk (gk g i) j).dn m a).rec' m (by norm_num), mul_sum]; congr! 1; simp [ph, e, n1]; /-> a✝ : x✝ ∈ univ  ⊢ (1 + 1)⁻¹ * (T a x✝ i j * T a x✝ k l) = T a x✝ i j * T a x✝ k l / 2 -/ ring
  have ad (i u v) : B u (H i v) = B (h i u) v := by rw [m.sy, o.ad, m.sy]
  have HH (i k u v) : B (H i u) (H k v) = de i k * B u v - B (h k u) (h i v) := by rw [o.ad, o.pP]; /-> ⊢ (B u) (de i k • v - (H k) ((h i) v)) = de i k * (B u) v - (B ((h k) u)) ((h i) v) -/ simp [ad]
  have pD (a) : p a (Φ + D) = p a D := by simp [p0]
  have hD (a) : h a (Φ + D) = h a D := by simp [h0]
  refine ⟨r0, by simp only [pD, r2, implies_true], fun a i => ?_, fun i k => by rw [HH, r0, hD, hD, s2], by simp only [pD, r4, implies_true], fun a b i j => ?_, fun a b c i => ?_, fun a i j k => ?_, fun a i c k => by rw [HH, pD, pD, r2, s4], fun i j k l => ?_⟩
  --> a : A;  i : I  ⊢ (B ((p a) (Φ + D))) ((H i) (Φ + D)) = 0
  · rw [pD, map_add, map_add, (g.dn m a).or m (gH g0 i) (by norm_num), (g.dn m a).or m (gH g i) (by norm_num), add_zero]
  --> a b : A;  i j : I  ⊢ (B ((p b) ((p a) (Φ + D)))) ((H j) ((H i) (Φ + D))) = T a b i j
  · rw [ad, ad, pD, e]; /-> ⊢ (B (-T a b j i • Φ)) (Φ + D) = T a b i j -/ simp [z, n1, t2 a b i j]
  --> a b c : A;  i : I  ⊢ (B ((p b) ((p a) (Φ + D)))) ((H i) ((p c) (Φ + D))) = 0
  · rw [pD, pD]; /-> ⊢ (B ((p b) ((p a) D))) ((H i) ((p c) D)) = 0 -/ exact ((g.dn m a).dn m b).or m (gH (g.dn m c) i) (by norm_num)
  --> a : A;  i j k : I  ⊢ (B ((H i) ((p a) (Φ + D)))) ((H k) ((H j) (Φ + D))) = 0
  · rw [pD]; simp only [map_add]; /-> ⊢ (B ((H i) ((p a) D))) ((H k) ((H j) Φ)) + (B ((H i) ((p a) D))) ((H k) ((H j) D)) = 0 -/ rw [(gH (g.dn m a) i).or m (gH (gH g0 j) k) (by norm_num), (gH (g.dn m a) i).or m (gH (gH g j) k) (by norm_num), add_zero]
  --> i j k l : I
  --> ⊢ (B ((H j) ((H i) (Φ + D)))) ((H l) ((H k) (Φ + D))) = (de i k * de j l - de i l * de j k) * nrm T - de j l * gh T k i - de i k * gh T l j + de i l * gh T k j + de j k * gh T l i + ∑ a, ∑ b, T a b i j * T a b k l / 2
  · rw [HH, HH, o.pP, o.pP]
    --> ⊢ de j l * (de i k * (B (Φ + D)) (Φ + D) - (B ((h k) (Φ + D))) ((h i) (Φ + D))) - (B (de l i • (Φ + D) - (H i) ((h l) (Φ + D)))) (de j k • (Φ + D) - (H k) ((h j) (Φ + D))) = …
    simp only [map_sub, map_smul, LinearMap.sub_apply, LinearMap.smul_apply, HH, smul_eq_mul]
    --> ⊢ … - (de j k * (de l i * (B (Φ + D)) (Φ + D) - (B ((H i) ((h l) (Φ + D)))) (Φ + D)) - (de l i * (B (Φ + D)) ((H k) ((h j) (Φ + D))) - (de i k * (B ((h l) (Φ + D))) ((h j) (Φ + D)) - (B ((h k) ((h l) (Φ + D)))) ((h i) ((h j) (Φ + D)))))) = …
    simp only [ad, o.ad, hD, r0, s2, t4, t2 _ _ k l, t2 _ _ i j, neg_mul_neg, mul_comm (T _ _ k l), show de l i = de i l by simp [de, eq_comm]]; /-> ⊢ de j l * (de i k * nrm T - gh T k i) - (de j k * (de i l * nrm T - gh T l i) - (de i l * gh T k j - (de i k * gh T l j - ∑ x, ∑ x_1, T x x_1 i j * T x x_1 k l / 2))) = … -/ ring
end Cid
end
end

-- Module Up
def Up.Facts : Prop :=
  ((∀ «i» : ℕ, «i» < Numerics.«uM» → ((0 : ℝ) < (Numerics.«uW» «i» «i»))) ∧ ((0 : ℝ) < Numerics.«unrm»)) ∧
  (∀ «p» : ℕ, «p» < Numerics.«uM» → ((((Numerics.«ulo» «p») + (Numerics.«uln» «p»)) ≤ (Numerics.«U_np»)) ∧ (∀ «u» : ℕ, «u» < (Numerics.«U_np») → ((((Numerics.«ulo» «p») ≤ «u») ∧ («u» < ((Numerics.«ulo» «p») + (Numerics.«uln» «p»)))) ∨ ((Numerics.«uU» «p» «u») = (0 : ℝ)))))) ∧
  True
section
noncomputable section
namespace Upp
open QM Finset Numerics Real Cid
open Sos (scg RN RN_ap U_b U_h U_sum U_b_tr U_h_tr U_ex_pos U_pe_pos U_pot U_mul HI)
open CI (ann cre dot)
def oi (i : Fin 7 × Fin 2) : ℕ := 2 * i.1 + i.2
def vi (a : Fin uV × Fin 2) : ℕ := 2 * (7 + a.1) + a.2
def TT (a b : Fin uV × Fin 2) (i j : Fin 7 × Fin 2) : ℝ :=
  (if a.2 = i.2 ∧ b.2 = j.2 then ut a.1 b.1 i.1 j.1 else 0) - if a.2 = j.2 ∧ b.2 = i.2 then ut a.1 b.1 j.1 i.1 else 0
def Ψ : CI.Vec := CI.basis (range 14) + DD (fun a => cre (vi a)) (fun i => ann (oi i)) (CI.basis (range 14)) TT
theorem vlt (a) : vi a < 2 * uM := by unfold vi uM; /-> ⊢ 2 * (7 + ↑a.1) + ↑a.2 < 2 * (7 + uV) -/ omega
theorem olt (a) : oi a < 2 * uM := by unfold oi uM; /-> ⊢ 2 * ↑a.1 + ↑a.2 < 2 * (7 + uV) -/ omega
theorem vne (a i) : vi a ≠ oi i := by unfold vi oi; /-> ⊢ 2 * (7 + ↑a.1) + ↑a.2 ≠ 2 * ↑i.1 + ↑i.2 -/ omega
theorem sub14 : range 14 ⊆ range (2 * uM) := by simp [uM]; /-> ⊢ 14 ≤ 2 * (7 + uV) -/ omega
theorem RD : Rdm (dot (2 * uM)) (fun a => ann (vi a)) (fun i => ann (oi i)) Ψ TT := by
  have a (a b) : vi a = vi b ↔ a = b := by simp only [vi, Prod.ext_iff, Fin.ext_iff]; /-> ⊢ 2 * (7 + ↑a.1) + ↑a.2 = 2 * (7 + ↑b.1) + ↑b.2 ↔ ↑a.1 = ↑b.1 ∧ ↑a.2 = ↑b.2 -/ omega
  have b (a b) : oi a = oi b ↔ b = a := by simp only [oi, Prod.ext_iff, Fin.ext_iff]; /-> ⊢ 2 * ↑a.1 + ↑a.2 = 2 * ↑b.1 + ↑b.2 ↔ ↑b.1 = ↑a.1 ∧ ↑b.2 = ↑a.2 -/ omega
  refine rdm (h := fun i => cre (oi i)) ⟨CI.dot_comm, fun a => CI.dot_cre (vlt a), fun _ _ => CI.ann_ann _ _, fun _ _ => CI.cre_cre _ _, by simp [CI.ann_cre, de, a]⟩
    ⟨CI.dot_comm, fun i u v => by rw [CI.dot_comm, ← CI.dot_cre (olt i), CI.dot_comm], fun _ _ => CI.cre_cre _ _, fun _ _ => CI.ann_ann _ _, by simp [CI.ann_cre, de, b]⟩
    (by simp [AC, CI.ann_cre, vne]) (fun _ _ => CI.ann_ann _ _) (fun _ _ => CI.cre_cre _ _) (by simp [AC, CI.ann_cre, (vne _ _).symm])
    (by rw [CI.dot_basis sub14]; simp [CI.basis]) (fun a => by rw [CI.ann_basis, if_neg]; simp [vi]; omega) (fun a => by rw [CI.cre_basis, if_pos]; simp [oi]; /-> a : Fin 7 × Fin 2  ⊢ 2 * ↑a.1 + ↑a.2 < 14 -/ omega)
    (fun a b i j => ?_) (by simp [TT])
  --> a b : Fin uV × Fin 2;  i j : Fin 7 × Fin 2  ⊢ TT b a i j = -TT a b i j
  simp only [TT, neg_sub, ut, and_comm (a := b.2 = _), add_comm (ut0 b.1 _ _ _)]
theorem Ψ_mem : Ψ ∈ CI.sector (2 * uM) (· % 2) 7 7 := by
  have b : CI.basis (range 14) ∈ CI.sector (2 * uM) (· % 2) 7 7 := CI.basis_mem ⟨sub14, by decide⟩
  have k (a c i j) (h : a.2 = i.2 ∧ c.2 = j.2) : cre (vi a) (cre (vi c) (ann (oi j) (ann (oi i) (CI.basis (range 14))))) ∈ CI.sector (2 * uM) (· % 2) 7 7 := by
    have := CI.excite_mem (q := oi i) (CI.excite_mem (q := oi j) b (vlt c) (by simp only [vi, oi]; omega)) (vlt a) (by simp only [vi, oi]; /-> ⊢ (2 * (7 + ↑a.1) + ↑a.2) % 2 = (2 * ↑i.1 + ↑i.2) % 2 -/ omega)
    --> this : (cre (vi a)) ((ann (oi i)) ((cre (vi c)) ((ann (oi j)) (CI.basis (range 14))))) ∈ CI.sector (2 * uM) (fun x => x % 2) 7 7
    simpa [CI.ann_cre, (vne _ _).symm, CI.ann_ann (oi i) (oi j)] using this
  refine add_mem b (sum_mem fun a _ => sum_mem fun c _ => sum_mem fun i _ => sum_mem fun j _ => ?_)
  --> a : Fin uV × Fin 2;  x✝³ : a ∈ univ;  c : Fin uV × Fin 2;  x✝² : c ∈ univ;  i : Fin 7 × Fin 2
  --> x✝¹ : i ∈ univ;  j : Fin 7 × Fin 2;  x✝ : j ∈ univ
  --> ⊢ (TT a c i j / 4) • ((fun a => cre (vi a)) a) (((fun a => cre (vi a)) c) (((fun i => ann (oi i)) j) (((fun i => ann (oi i)) i) (CI.basis (range 14))))) ∈ …
  by_cases h : a.2 = i.2 ∧ c.2 = j.2
  --> h : a.2 = i.2 ∧ c.2 = j.2
  · exact Submodule.smul_mem _ _ (k _ _ _ _ h)
  --> h : ¬(a.2 = i.2 ∧ c.2 = j.2)
  by_cases g : a.2 = j.2 ∧ c.2 = i.2
  --> g : a.2 = j.2 ∧ c.2 = i.2
  · exact Submodule.smul_mem _ _ (by simpa [CI.ann_ann (oi i) (oi j)] using k _ _ _ _ g)
  --> g : ¬(a.2 = j.2 ∧ c.2 = i.2)
  simp [TT, h, g]
macro "spinsum" : tactic => `(tactic| (simp only [Fintype.sum_prod_type, Fin.sum_univ_two, sum_range, ← sum_add_distrib]; (repeat refine sum_congr rfl fun _ _ => ?_); simp [TT, uq, uu]; try ring))
theorem e0 : nrm TT = unrm := by refine congrArg (1 + ·) ?_; /-> ⊢ ∑ a, ∑ b, ∑ i, ∑ j, TT a b i j * TT a b i j / 4 = ∑ a ∈ range uV, ∑ b ∈ range uV, ∑ i ∈ range 7, ∑ j ∈ range 7, uq a b i j a b i j / 2 -/ spinsum
theorem e1 (a c : Fin uV) : ugp a c = ∑ s, gp TT (a,s) (c,s) := by unfold ugp gp; /-> ⊢ ∑ b ∈ range uV, ∑ i ∈ range 7, ∑ j ∈ range 7, uq (↑a) b i j (↑c) b i j = ∑ s, ∑ b, ∑ i, ∑ j, TT (a, s) b i j * TT (c, s) b i j / 2 -/ spinsum
theorem e2 (a c : Fin 7) : ugh a c = ∑ s, gh TT (a,s) (c,s) := by unfold ugh gh; /-> ⊢ ∑ a_1 ∈ range uV, ∑ b ∈ range uV, ∑ j ∈ range 7, uq a_1 b (↑a) j a_1 b (↑c) j = ∑ s, ∑ a_1, ∑ b, ∑ j, TT a_1 b (a, s) j * TT a_1 b (c, s) j / 2 -/ spinsum
def d1 (p q : ℕ) := ∑ s : Fin 2, dot (2 * uM) (ann (2*p+s) Ψ) (ann (2*q+s) Ψ)
def w2 (p q r s : ℕ) := dot (2 * uM) (ann q (ann p Ψ)) (ann s (ann r Ψ))
def d2 (p q r s : ℕ) := ∑ a : Fin 2, ∑ b : Fin 2, w2 (2*p+a) (2*q+b) (2*r+a) (2*s+b)
theorem spl {p} (h : p < uM) : (∃ i : Fin 7, p = i) ∨ ∃ a : Fin uV, p = 7 + a := by
  by_cases e : p < 7
  --> e : p < 7
  exacts [.inl ⟨⟨p, e⟩, rfl⟩, .inr ⟨⟨p - 7, by unfold uM at h; omega⟩, by simp; /-> e : ¬p < 7  ⊢ p = 7 + (p - 7) -/ omega⟩]
theorem fo (i : Fin 7) (s : Fin 2) : 2 * (i:ℕ) + s = oi (i,s) := rfl
theorem fv (i : Fin uV) (s : Fin 2) : 2 * (7 + (i:ℕ)) + s = vi (i,s) := rfl
theorem fd (i j : Fin 7) (s t : Fin 2) : de (i,s) (j,t) = if s = t then ud i j else 0 := by
  simp [de, ud, Fin.val_inj, ← ite_and, and_comm]
theorem n7 (a : ℕ) : ¬ 7 + a < 7 := by omega
theorem d1_eq {p q} (hp : p < uM) (hq : q < uM) : d1 p q = ug1 p q := by
  rcases spl hp with ⟨p, rfl⟩ | ⟨p, rfl⟩ <;> rcases spl hq with ⟨q, rfl⟩ | ⟨q, rfl⟩ <;>
    simp only [d1, fo, fv, CI.dot_comm (ann (oi _) _) (ann (vi _) _), RD.vv, RD.vo, RD.oo] <;> simp [ug1, fd, e0, e1, e2]
  --> p : Fin 7;  hp : ↑p < uM;  q : Fin 7;  hq : ↑q < uM  ⊢ 2 * (ud ↑p ↑q * unrm) = 2 * ud ↑p ↑q * unrm
  ring
theorem d2_eq {p q r s} (hp : p < uM) (hq : q < uM) (hr : r < uM) (hs : s < uM) : d2 p q r s = ug2 p q r s := by
  have c (p q r s) : d2 p q r s = d2 r s p q := by unfold d2 w2; congr! 2; /-> x✝¹ : Fin 2;  a✝¹ : x✝¹ ∈ univ;  x✝ : Fin 2;  a✝ : x✝ ∈ univ  ⊢ ((dot (2 * uM)) ((ann (2 * q + ↑x✝)) ((ann (2 * p + ↑x✝¹)) Ψ))) ((ann (2 * s + ↑x✝)) ((ann (2 * r + ↑x✝¹)) Ψ)) = ((dot (2 * uM)) ((ann (2 * s + ↑x✝)) ((ann (2 * r + ↑x✝¹)) Ψ))) ((ann (2 * q + ↑x✝)) ((ann (2 * p + ↑x✝¹)) Ψ)) -/ apply CI.dot_comm
  have x (p q r s) : d2 p q r s = d2 q p s r := by
    unfold d2 w2; rw [sum_comm]; congr! 2 with a _ b; rw [CI.ann_ann (2*q+a), CI.ann_ann (2*s+a)]; /-> a : Fin 2;  a✝¹ : a ∈ univ;  b : Fin 2;  a✝ : b ∈ univ  ⊢ ((dot (2 * uM)) (-(ann (2 * p + ↑b)) ((ann (2 * q + ↑a)) Ψ))) (-(ann (2 * r + ↑b)) ((ann (2 * s + ↑a)) Ψ)) = ((dot (2 * uM)) ((ann (2 * p + ↑b)) ((ann (2 * q + ↑a)) Ψ))) ((ann (2 * r + ↑b)) ((ann (2 * s + ↑a)) Ψ)) -/ simp
  have h1 (a b c d : Fin uV) : d2 (7+a) (7+b) (7+c) (7+d) = uQ a b c d := by simp only [d2, w2, fv, RD.vvvv, uQ]; /-> ⊢ ∑ x, ∑ b_1, ∑ i, ∑ j, TT (a, x) (b, b_1) i j * TT (c, x) (d, b_1) i j / 2 = ∑ i ∈ range 7, ∑ j ∈ range 7, uq (↑a) (↑b) i j (↑c) (↑d) i j -/ spinsum
  have h2 (a b : Fin uV) (i j : Fin 7) : d2 (7+a) (7+b) i j = 2 * uu a b i j := by simp only [d2, w2, fv, fo, RD.vvoo]; simp [TT, uu]; /-> ⊢ 2 * (2 * ut ↑a ↑b ↑i ↑j) - (ut ↑a ↑b ↑j ↑i + ut ↑a ↑b ↑j ↑i) = 2 * (2 * ut ↑a ↑b ↑i ↑j - ut ↑a ↑b ↑j ↑i) -/ ring
  have h3 (a b c : Fin uV) (i : Fin 7) : d2 (7+a) (7+b) (7+c) i = 0 := by simp only [d2, w2, fv, fo, RD.vvvo, sum_const_zero]
  have h4 (a : Fin uV) (i j k : Fin 7) : d2 (7+a) i j k = 0 := by simp only [d2, w2, fv, fo, RD.vooo, sum_const_zero]
  have h5 (a c : Fin uV) (i k : Fin 7) : d2 (7+a) i (7+c) k = uJ a i c k := by
    simp only [d2, w2, fv, fo, RD.vovo, sum_sub_distrib, uJ]; refine congrArg₂ _ (by simp [fd, e1]; ring) ?_; /-> ⊢ ∑ x, ∑ x_1, ∑ b, ∑ j, TT (a, x) b (k, x_1) j * TT (c, x) b (i, x_1) j = ∑ b ∈ range uV, ∑ j ∈ range 7, 2 * uq (↑a) b (↑k) j (↑c) b (↑i) j -/ spinsum
  have h6 (a c : Fin uV) (i k : Fin 7) : d2 (7+a) i k (7+c) = uK a i c k := by
    simp only [d2, w2, fv, fo, CI.ann_ann (vi _) (oi _), map_neg, RD.vovo, neg_sub, sum_sub_distrib, uK]; refine congrArg₂ _ ?_ (by simp [fd, e1]; ring); /-> ⊢ ∑ x, ∑ x_1, ∑ b, ∑ j, TT (a, x) b (k, x) j * TT (c, x_1) b (i, x_1) j = ∑ b ∈ range uV, ∑ j ∈ range 7, 2 * uu (↑a) b (↑k) j * uu (↑c) b (↑i) j -/ spinsum
  have h7 (i j k l : Fin 7) : d2 i j k l = uO i j k l := by
    simp only [d2, w2, fo, RD.oooo, sum_add_distrib, uO]; refine congrArg₂ _ (by simp [fd, e0, e2]; ring) ?_; /-> ⊢ ∑ x, ∑ x_1, ∑ a, ∑ b, TT a b (i, x) (j, x_1) * TT a b (k, x) (l, x_1) / 2 = ∑ a ∈ range uV, ∑ b ∈ range uV, uq a b (↑i) (↑j) a b ↑k ↑l -/ spinsum
  rcases spl hp with ⟨p, rfl⟩ | ⟨p, rfl⟩ <;> rcases spl hq with ⟨q, rfl⟩ | ⟨q, rfl⟩ <;> rcases spl hr with ⟨r, rfl⟩ | ⟨r, rfl⟩ <;> rcases spl hs with ⟨s, rfl⟩ | ⟨s, rfl⟩ <;>
    simp only [ug2, n7, Fin.is_lt, if_true, if_false, Nat.add_sub_cancel_left] <;>
    first | (simp only [h1, h2, h3, h4, h5, h6, h7]; done) | (rw [x]; simp only [h3, h4, h5, h6]; done) | (rw [c]; simp only [h2, h3, h4]; done) | (rw [c, x]; simp only [h3, h4])
def φ : ℕ → Space → ℝ := combine U_np U_b uU
@[fun_prop] theorem φ_tr (p) : Trial (φ p) := by unfold φ combine; /-> ⊢ Trial fun y => ∑ p_1 ∈ range U_np, uU p p_1 * U_b p_1 y -/ exact Trial.sum _ fun i _ => (U_b_tr i).const_mul _
def rep (ρ σ : Space → ℝ) := ∫ y, ∫ z, ρ y * σ z / ‖y - z‖
def tr2 (p q : ℕ) (F : ℕ → ℝ) := ∑ v ∈ range U_np, uU q v * ∑ u ∈ range U_np, uU p u * U_sum v u F
theorem lin (f : U_Prim.Facts) (L : (Space → ℝ) → ℝ) (h : ∀ n (c : ℕ → ℝ) (b : ℕ → Space → ℝ), (∀ i, Rapid (b i)) → L (fun x => ∑ i ∈ range n, c i * b i x) = ∑ i ∈ range n, c i * L (b i)) (p q) :
    L (φ p * φ q) = tr2 p q fun g => L (U_h g) := by
  have : φ p * φ q = fun x => tr2 p q (U_h · x) := by
    ext x; rw [Pi.mul_apply, mul_comm]; simp only [φ, combine, sum_mul]; refine scg fun v hv => ?_
    --> x : Space;  v : ℕ;  hv : v < U_np
    --> ⊢ uU q v * U_b v x * ∑ p_1 ∈ range U_np, uU p p_1 * U_b p_1 x = uU q v * ∑ u ∈ range U_np, uU p u * U_sum v u fun x_1 => U_h x_1 x
    rw [mul_sum, mul_sum]; refine scg fun u hu => ?_; rw [← U_mul f hv hu]; /-> u : ℕ;  hu : u < U_np  ⊢ uU q v * U_b v x * (uU p u * U_b u x) = uU q v * (uU p u * (U_b v x * U_b u x)) -/ ring
  rw [this]; unfold tr2 U_sum
  have r (g) := (U_h_tr g).rapid
  --> r : ∀ (g : ℕ), Rapid (U_h g)  ⊢ (long)
  iterate 4 refine (h _ _ _ fun _ => by fun_prop).trans (scg fun _ _ => congrArg _ ?_)
  --> x✝⁶ : x✝⁷ < U_np;  x✝⁴ : x✝⁵ < U_np;  x✝² : x✝³ < U_pl x✝⁷ 0 + U_pl x✝⁵ 0 + 1
  --> x✝ : x✝¹ < U_pl x✝⁷ 1 + U_pl x✝⁵ 1 + 1
  --> ⊢ (L fun x => ∑ z ∈ range (U_pl x✝⁷ 2 + U_pl x✝⁵ 2 + 1), U_E (U_iid x✝⁷ 2) (U_iid x✝⁵ 2) 2 z * (fun x_1 => U_h x_1 x) (U_hid x✝⁷ x✝⁵ x✝³ x✝¹ z)) = ∑ z ∈ range (U_pl x✝⁷ 2 + U_pl x✝⁵ 2 + 1), U_E (U_iid x✝⁷ 2) (U_iid x✝⁵ 2) 2 z * (fun g => L (U_h g)) (U_hid x✝⁷ x✝⁵ x✝³ x✝¹ z)
  exact h _ _ _ fun _ => r _
theorem rep_eq (f : U_Prim.Facts) (p q r s) : rep (φ p * φ q) (φ r * φ s) = tr2 r s fun h => tr2 p q fun g => rep (U_h g) (U_h h) := by
  have t : Rapid (φ p * φ q) := by change Rapid fun x => φ p x * φ q x; fun_prop
  rw [lin f (rep _) fun n c b hb => by simpa [rep] using repulsion_sum_sum (range 1) (range n) 1 c (fun _ _ => t) fun i _ => hb i]
  --> ⊢ (tr2 r s fun g => rep (φ p * φ q) (U_h g)) = tr2 r s fun h => tr2 p q fun g => rep (U_h g) (U_h h)
  congr 1; ext h
  --> h : ℕ  ⊢ rep (φ p * φ q) (U_h h) = tr2 p q fun g => rep (U_h g) (U_h h)
  exact lin f (rep · (U_h h)) (fun n c b hb => by simpa [rep] using repulsion_sum_sum (range n) (range 1) c 1 (fun i _ => hb i) fun _ _ => (U_h_tr h).rapid) p q
theorem tri (n) (F : ℕ → ℕ → ℝ) : ∑ p ∈ range n, ∑ q ∈ range n, F p q = ∑ p ∈ range n, ∑ q ∈ range (p+1), (F p q + if q < p then F q p else 0) := by
  induction n with
  | zero => simp
  | succ n ih => rw [sum_range_succ (fun p => ∑ q ∈ range (p+1), _), ← ih]; simp only [sum_range_succ, sum_add_distrib]; rw [scg (f := fun q => ite _ _ _) fun q hq => if_pos hq]; simp; ring
def tr3 (p q : ℕ) (F : ℕ → ℝ) := ∑ v ∈ range (uln q), uU q (ulo q + v) * ∑ u ∈ range (uln p), uU p (ulo p + u) * U_sum (ulo q + v) (ulo p + u) F
theorem tr3_eq (k : Up.Facts) {p q} (hp : p < uM) (hq : q < uM) (F) : tr3 p q F = tr2 p q F := by
  have z {p} (hp : p < uM) (g) := Sos.sum_sub (f := uU p) g (k.2.1 p hp).1 fun u hu h => ((k.2.1 p hp).2 u hu).resolve_left (by omega)
  --> z : ∀ {p : ℕ}, p < uM → ∀ (g : ℕ → ℝ), ∑ k ∈ range (uln p), uU p (ulo p + k) * g (ulo p + k) = ∑ k ∈ range U_np, uU p k * g k
  rw [tr2, ← z hq]; /-> ⊢ tr3 p q F = ∑ k ∈ range (uln q), uU q (ulo q + k) * ∑ u ∈ range U_np, uU p u * U_sum (ulo q + k) u F -/ exact scg fun v _ => congrArg _ (z hp fun u => U_sum _ u F)
theorem E2_eq (f : U_Prim.Facts) (k : Up.Facts) : uE2 0 = Sos.s4 uM fun p q r s => rep (φ p * φ q) (φ r * φ s) * ug2 p r q s := by
  rw [Sos.s4, tri]; unfold uE2; extract_lets F R T1 row
  --> F : ℕ → ℕ → ℕ → ℝ;  R : ℕ → ℕ → ℝ;  T1 : ℕ → ℕ → ℕ → ℝ;  row : ℕ → ℝ
  --> ⊢ ∑ p ∈ range uM, row p = ∑ p ∈ range uM, ∑ q ∈ range (p + 1), (∑ r ∈ range uM, ∑ s ∈ range uM, … + if q < p then ∑ r ∈ range uM, ∑ s ∈ range uM, rep (φ q * φ p) (φ r * φ s) * ug2 q r p s else 0)
  have e (g h) : rep (U_h g) (U_h h) = R g h := by
    refine (hermiteGauss_repulsion (U_pe_pos _) (U_pe_pos _)).trans ?_
    --> ⊢ 2 * π ^ 2 * √(π / (U_pe (U_hs g) + U_pe (U_hs h))) / (U_pe (U_hs g) * U_pe (U_hs h)) * ((-1) ^ (U_ht h ↑0 + U_ht h ↑1 + U_ht h ↑2) * hermiteCoulomb 0 (U_pe (U_hs g) * U_pe (U_hs h) / (U_pe (U_hs g) + U_pe (U_hs h))) ((fun k => U_ht g ↑k) + fun k => U_ht h ↑k) (Sos.U_P (U_hs g) - Sos.U_P (U_hs h))) = R g h
    have (s t n : ℕ) : (if n ≤ uord s + uord t then F s t n else uF0 s t n) = uF0 s t n := by split_ifs with h <;> simp [F, h]
    simp only [R, this, hermiteCoulomb_eq_sum, zero_add]; rfl
  refine scg fun p hp => scg fun q hq => ?_
  --> p : ℕ;  hp : p < uM;  q : ℕ;  hq : q < p + 1  ⊢ (long)
  change ∑ r ∈ range uM, ∑ s ∈ range uM, (tr3 r s fun h => tr3 p q fun g => R g h) * (ug2 p r q s + if q < p then ug2 q r p s else 0) = _
  --> ⊢ ∑ r ∈ range uM, ∑ s ∈ range uM, (tr3 r s fun h => tr3 p q fun g => R g h) * (ug2 p r q s + if q < p then ug2 q r p s else 0) = … + …
  rw [scg fun r hr => scg fun s hs => by rw [tr3_eq k hr hs]]
  --> ⊢ ∑ i ∈ range uM, ∑ i_1 ∈ range uM, (tr2 i i_1 fun h => tr3 p q fun g => R g h) * (ug2 p i q i_1 + if q < p then ug2 q i p i_1 else 0) = …
  simp only [tr3_eq k hp (show q < uM by omega), ← e, ← rep_eq f, mul_comm (φ q) (φ p)]
  --> ⊢ ∑ x ∈ range uM, ∑ x_1 ∈ range uM, rep (φ p * φ q) (φ x * φ x_1) * (ug2 p x q x_1 + if q < p then ug2 q x p x_1 else 0) = … + if q < p then ∑ x ∈ range uM, ∑ x_1 ∈ range uM, rep (φ p * φ q) (φ x * φ x_1) * ug2 q x p x_1 else 0
  split_ifs <;> simp [mul_add, sum_add_distrib]
theorem uH_eq (f : U_Prim.Facts) {u v} (hu : u < U_np) (hv : v < U_np) : form₁ (fun y => -((nucleiOf 3 Zn XN).map fun n => n.1 / ‖y - n.2‖).sum) (U_b u) (U_b v) = uH u v := by
  simp only [sum_nucleiOf]
  --> ⊢ form₁ (fun y => -∑ x ∈ range 3, Zn x / ‖y - !₂[XN x 0, XN x 1, XN x 2]‖) (U_b u) (U_b v) = uH u v
  rw [form₁_eq (by fun_prop) (U_b_tr _) (U_b_tr _), U_pot f hu hv (by fun_prop)]
  --> ⊢ (∑ k, (∫ (x : Space), pd (unit k) (U_b u) x * pd (unit k) (U_b v) x) / 2 + U_sum u v fun h => ∫ (x : Space), (-∑ x_1 ∈ range 3, Zn x_1 / ‖x - !₂[XN x_1 0, XN x_1 1, XN x_1 2]‖) * U_h h x) = uH u v
  refine congrArg₂ _ ?_ (congrArg (U_sum u v) (a₂ := uN) (funext fun h => ?_))
  --> ⊢ … = ∑ k ∈ range 3, (∏ j ∈ range 3, if j = k then uk u v j else uo u v j) / 2
  · simp only [U_b, gto_slopes (add_pos (U_ex_pos _) (U_ex_pos _)), sum_range, prod_range, RN_ap, uk, uo, Fin.val_inj]
  --> h : ℕ
  --> ⊢ ∫ (x : Space), (-∑ x_1 ∈ range 3, Zn x_1 / ‖x - !₂[XN x_1 0, XN x_1 1, XN x_1 2]‖) * U_h h x = uN h
  · refine ((HI.lin 3 (-Zn ·) fun c _ => (⟨by fun_prop, hermiteGauss_coulomb (U_pe_pos _)⟩ : HI (fun x => 1 / ‖x - RN c‖ * U_h h x) _)).cg (fun x => ?_) ?_).2
    --> x : Space  ⊢ ∑ i ∈ range 3, -Zn i * (1 / ‖x - RN i‖ * U_h h x) = …
    · simp only [← sum_neg_distrib, sum_mul, RN]; congr! 1; /-> a✝ : x✝ ∈ range 3  ⊢ -Zn x✝ * (1 / ‖x - !₂[XN x✝ 0, XN x✝ 1, XN x✝ 2]‖ * U_h h x) = -(Zn x✝ / ‖x - !₂[XN x✝ 0, XN x✝ 1, XN x✝ 2]‖) * U_h h x -/ ring
    --> ⊢ ∑ i ∈ range 3, -Zn i * (2 * π / U_pe (U_hs h) * hermiteCoulomb 0 (U_pe (U_hs h)) (fun k => U_ht h ↑k) (Sos.U_P (U_hs h) - RN i)) = uN h
    · simp only [hermiteCoulomb_eq]; /-> ⊢ ∑ x ∈ range 3, -Zn x * (2 * π / U_pe (U_hs h) * qm_hermite_coulomb (U_pe (U_hs h)) (U_ht h ↑0) (U_ht h ↑1) (U_ht h ↑2) ((Sos.U_P (U_hs h) - RN x).ofLp 0) ((Sos.U_P (U_hs h) - RN x).ofLp 1) ((Sos.U_P (U_hs h) - RN x).ofLp 2)) = uN h -/ rfl
theorem sm2 (n) (F : ℕ → ℝ) : ∑ p ∈ range (2 * n), F p = ∑ p ∈ range n, ∑ s : Fin 2, F (2 * p + s) := by
  induction n with
  --> ⊢ ∑ p ∈ range (2 * 0), F p = ∑ p ∈ range 0, ∑ s, F (2 * p + ↑s)
  | zero => simp
  --> ih : ∑ p ∈ range (2 * n), F p = ∑ p ∈ range n, ∑ s, F (2 * p + ↑s)
  --> ⊢ ∑ p ∈ range (2 * (n + 1)), F p = ∑ p ∈ range (n + 1), ∑ s, F (2 * p + ↑s)
  | succ n ih => simp [mul_add, sum_range_succ, ih, add_assoc]
theorem upper (f : U_Prim.Facts) (k : Up.Facts) : quantity ≤ Eup := by
  have o : Orbitals uM φ := orbitals_of_gramSchmidt (fun p _ => U_b_tr p) uS uC uW
    (fun p _ q _ => by simp only [U_b, gto_overlap (add_pos (U_ex_pos _) (U_ex_pos _)), uS, prod_range, RN_ap, uo]) (fun j _ i _ => by rw [uW, uG]) (fun i p => by rw [uU]) k.1.1
  have b := CI.SpinOrbitals.interleave (φ := fun _ => φ) fun _ _ => o
  --> b : CI.SpinOrbitals (2 * uM) (fun x => x % 2) fun p => φ (p / 2)
  have E := elements_molecule 14 7 (nucleiOf 3 Zn XN)
  --> E : Elements (form (molecule 14 7 (nucleiOf 3 Zn XN))) (nuclearRepulsion (nucleiOf 3 Zn XN)) (form₁ fun y => -(List.map (fun n => n.1 / ‖y - n.2‖) (nucleiOf 3 Zn XN)).sum) fun ρ σ => ∫ (y : Space) (z : Space), ρ y * σ z / ‖y - z‖
  have n := CI.overlap_wave (N := 14) b rfl Ψ_mem Ψ_mem
  --> n : ∫ (x : Config 14), CI.wave 14 7 (2 * uM) (fun x => x % 2) (fun p => φ (p / 2)) Ψ x * CI.wave 14 7 (2 * uM) (fun x => x % 2) (fun p => φ (p / 2)) Ψ x = ((dot (2 * uM)) Ψ) Ψ
  simp only [← sq, RD.n, e0] at n
  --> n : ∫ (x : Config 14), CI.wave 14 7 (2 * uM) (fun x => x % 2) (fun p => φ (p / 2)) Ψ x ^ 2 = unrm
  rw [Sos.quantity_eq]
  --> ⊢ (molecule 14 7 (nucleiOf 3 Zn XN)).groundEnergy ≤ Eup
  refine (regular_molecule _ _ _).groundEnergy_le ((smoothable_pauli 7).admits (CI.trial_wave (v := Ψ) b) CI.pauli_wave) (n ▸ k.1.2) (le_of_eq ?_)
  --> ⊢ (molecule 14 7 (nucleiOf 3 Zn XN)).energy (CI.wave 14 7 (2 * uM) (fun x => x % 2) (fun p => φ (p / 2)) Ψ) = Eup * ∫ (x : Config 14), CI.wave 14 7 (2 * uM) (fun x => x % 2) (fun p => φ (p / 2)) Ψ x ^ 2
  rw [n, Eup, div_mul_cancel₀ _ k.1.2.ne', ← form_self, CI.element_wave E b rfl Ψ_mem Ψ_mem, CI.element, RD.n, e0, E2_eq f k]
  have dv (p) : (2 * p + 1) / 2 = p := by omega
  refine congrArg₂ _ (congrArg₂ _ (congrArg (· * _) nuclearRepulsion_nucleiOf) ?_) (congrArg (· / 2) ?_)
  --> ⊢ ∑ p ∈ range (2 * uM), ∑ q ∈ range (2 * uM), (if p % 2 = q % 2 then form₁ (fun y => -(List.map (fun n => n.1 / ‖y - n.2‖) (nucleiOf 3 Zn XN)).sum) (φ (p / 2)) (φ (q / 2)) else 0) * ((dot (2 * uM)) ((ann p) Ψ)) ((ann q) Ψ) = ∑ p ∈ range uM, ∑ q ∈ range uM, uh p q * ug1 p q
  · simp only [sm2, Fin.sum_univ_two, ← sum_add_distrib]
    refine scg fun p hp => scg fun q hq => ?_
    --> p : ℕ;  hp : p < uM;  q : ℕ;  hq : q < uM  ⊢ (long)
    have : form₁ _ (φ p) (φ q) = uh p q := (E.one_combine (fun p _ => U_b_tr p) p q).trans (scg fun u hu => scg fun v hv => by rw [uH_eq f hu hv])
    --> this : form₁ (fun y => -(List.map (fun n => n.1 / ‖y - n.2‖) (nucleiOf 3 Zn XN)).sum) (φ p) (φ q) = uh p q
    --> ⊢ (long)
    rw [← d1_eq hp hq, ← this]; simp [d1, dv, mul_add]
  --> ⊢ ∑ p ∈ range (2 * uM), ∑ q ∈ range (2 * uM), ∑ r ∈ range (2 * uM), ∑ s ∈ range (2 * uM), (if p % 2 = q % 2 ∧ r % 2 = s % 2 then ∫ (y : Space) (z : Space), (φ (p / 2) * φ (q / 2)) y * (φ (r / 2) * φ (s / 2)) z / ‖y - z‖ else 0) * ((dot (2 * uM)) ((ann r) ((ann p) Ψ))) ((ann s) ((ann q) Ψ)) = Sos.s4 uM fun p q r s => rep (φ p * φ q) (φ r * φ s) * ug2 p r q s
  · simp only [sm2, Fin.sum_univ_two, ← sum_add_distrib]
    refine Sos.s4_congr fun p hp q hq r hr s hs => ?_
    --> p : ℕ;  hp : p < uM;  q : ℕ;  hq : q < uM;  r : ℕ;  hr : r < uM;  s : ℕ;  hs : s < uM  ⊢ (long)
    rw [← d2_eq hp hr hq hs]; simp [d2, w2, rep, dv]; ring
end Upp
end
end

-- Module O_Prim
def O_Prim.Facts : Prop :=
  (∀ «u» : ℕ, «u» < (Numerics.«O_np») → (∀ «k» : ℕ, «k» < (3 : ℕ) → (((Numerics.«O_ish» (Numerics.«O_iid» «u» «k»)) = (Numerics.«O_sh» «u»)) ∧ ((Numerics.«O_ipw» (Numerics.«O_iid» «u» «k»)) = (Numerics.«O_pl» «u» «k»))))) ∧
  (∀ «u» : ℕ, «u» < (Numerics.«O_np») → (∀ «v» : … (the rest restates the numerics in Lean)
section
noncomputable section
namespace Sos
open QM Finset Numerics Real
theorem O_ex_pos (s) : 0 < O_ex s := by unfold O_ex; /-> ⊢ 0 < if 0 < O_se s then O_se s else 1 -/ split_ifs <;> simp [*]
theorem O_pe_pos (s) : 0 < O_pe s := add_pos (O_ex_pos _) (O_ex_pos _)
def O_b (u : ℕ) : Space → ℝ := gto (O_ex (O_sh u)) (RN (O_sc (O_sh u))) fun k => O_pl u k
@[fun_prop] theorem O_b_tr (u) : Trial (O_b u) := trial_gto (O_ex_pos _)
def O_P (s : ℕ) : Space := .toLp 2 fun k => O_pc s k
def O_h (h : ℕ) (x : Space) : ℝ := hermiteGauss (O_pe (O_hs h)) (fun k => O_ht h k) (O_P (O_hs h) - x)
@[fun_prop] theorem O_h_tr (h) : Trial (O_h h) := trial_hermiteGauss (O_pe_pos _) (by fun_prop)
def O_sum (u v : ℕ) (F : ℕ → ℝ) : ℝ := ∑ x ∈ range (O_pl u 0 + O_pl v 0 + 1), O_E (O_iid u 0) (O_iid v 0) 0 x *
  ∑ y ∈ range (O_pl u 1 + O_pl v 1 + 1), O_E (O_iid u 1) (O_iid v 1) 1 y * ∑ z ∈ range (O_pl u 2 + O_pl v 2 + 1), O_E (O_iid u 2) (O_iid v 2) 2 z * F (O_hid u v x y z)
theorem O_mul (f : O_Prim.Facts) {u v} (hu : u < O_np) (hv : v < O_np) (w) : O_b u w * O_b v w = O_sum u v (O_h · w) := by
  obtain ⟨f1, f2, f3, -⟩ := f
  --> f1 : ∀ u < O_np, ∀ k < 3, O_ish (O_iid u k) = O_sh u ∧ O_ipw (O_iid u k) = O_pl u k
  --> f2 : ∀ u < O_np, ∀ v < O_np, O_spa (O_spi (O_sh u) (O_sh v)) = O_sh u ∧ O_spb (O_spi (O_sh u) (O_sh v)) = O_sh v ∨ O_spa (O_spi (O_sh u) (O_sh v)) = O_sh v ∧ O_spb (O_spi (O_sh u) (O_sh v)) = O_sh u
  --> f3 : ∀ u < O_np, ∀ v < O_np, ∀ x < O_pl u 0 + O_pl v 0 + 1, ∀ y < O_pl u 1 + O_pl v 1 + 1, ∀ z < O_pl u 2 + O_pl v 2 + 1, O_hs (O_hid u v x y z) = O_spi (O_sh u) (O_sh v) ∧ O_ht (O_hid u v x y z) 0 = x ∧ O_ht (O_hid u v x y z) 1 = y ∧ O_ht (O_hid u v x y z) 2 = z
  have e (k t) (hk : k < 3) (ht : t < O_pl u k + O_pl v k + 1) : O_E (O_iid u k) (O_iid v k) k t = qm_product (O_ex (O_sh u)) (XN (O_sc (O_sh u)) k) (O_pl u k) (O_ex (O_sh v)) (XN (O_sc (O_sh v)) k) (O_pl v k) t := by
    simp only [O_E, f1 u hu k hk, f1 v hv k hk]; /-> ⊢ (if O_pl u k + O_pl v k < t then 0 else …) = qm_product (O_ex (O_sh u)) (XN (O_sc (O_sh u)) k) (O_pl u k) (O_ex (O_sh v)) (XN (O_sc (O_sh v)) k) (O_pl v k) t -/ rw [if_neg (by omega)]
  rw [O_b, O_b, gto_mul (add_pos (O_ex_pos _) (O_ex_pos _))]
  --> ⊢ (hermiteSum (O_ex (O_sh u)) (RN (O_sc (O_sh u))) (fun k => O_pl u ↑k) (O_ex (O_sh v)) (RN (O_sc (O_sh v))) (fun k => O_pl v ↑k) fun t => hermiteGauss (O_ex (O_sh u) + O_ex (O_sh v)) t (productCentre (O_ex (O_sh u)) (RN (O_sc (O_sh u))) (O_ex (O_sh v)) (RN (O_sc (O_sh v))) - w)) = O_sum u v fun x => O_h x w
  refine scg fun x hx => congrArg₂ _ (e 0 x (by simp) hx).symm <| scg fun y hy => congrArg₂ _ (e 1 y (by simp) hy).symm <| scg fun z hz => congrArg₂ _ (e 2 z (by simp) hz).symm ?_
  --> x : ℕ;  hx : x < (fun k => O_pl u ↑k) 0 + (fun k => O_pl v ↑k) 0 + 1;  y : ℕ
  --> hy : y < (fun k => O_pl u ↑k) 1 + (fun k => O_pl v ↑k) 1 + 1;  z : ℕ
  --> hz : z < (fun k => O_pl u ↑k) 2 + (fun k => O_pl v ↑k) 2 + 1
  --> ⊢ (fun t => …) ![x, y, z] = (fun x => O_h x w) (O_hid u v x y z)
  obtain ⟨a, b, c, d⟩ := f3 u hu v hv x hx y hy z hz
  --> a : O_hs (O_hid u v x y z) = O_spi (O_sh u) (O_sh v);  b : O_ht (O_hid u v x y z) 0 = x
  --> c : O_ht (O_hid u v x y z) 1 = y;  d : O_ht (O_hid u v x y z) 2 = z
  have : (fun k : Fin 3 => O_ht (O_hid u v x y z) k) = ![x,y,z] := by ext k; /-> k : Fin 3  ⊢ O_ht (O_hid u v x y z) ↑k = ![x, y, z] k -/ fin_cases k <;> assumption
  simp only [O_h, a, this]
  --> ⊢ hermiteGauss (O_ex (O_sh u) + O_ex (O_sh v)) ![x, y, z] … = hermiteGauss (O_pe (O_spi (O_sh u) (O_sh v))) ![x, y, z] (O_P (O_spi (O_sh u) (O_sh v)) - w)
  rcases f2 u hu v hv with h | h <;> simp only [O_P, O_pc, O_pe, h, productCentre, RN_ap, add_comm]
theorem O_pot (f : O_Prim.Facts) {u v} (hu : u < O_np) (hv : v < O_np) {V : Space → ℝ} (hV : Weight V) :
    ∫ x, V x * (O_b u x * O_b v x) = O_sum u v fun h => ∫ x, V x * O_h h x := by
  refine ((HI.lin _ _ fun x _ => HI.lin _ _ fun y _ => HI.lin _ _ fun z _ => (⟨by fun_prop, rfl⟩ : HI (fun w => V w * O_h (O_hid u v x y z) w) _)).cg (fun w => ?_) rfl).2
  --> w : Space
  --> ⊢ ∑ i ∈ range (O_pl u 0 + O_pl v 0 + 1), O_E (O_iid u 0) (O_iid v 0) 0 i * ∑ i_1 ∈ range (O_pl u 1 + O_pl v 1 + 1), O_E (O_iid u 1) (O_iid v 1) 1 i_1 * ∑ i_2 ∈ range (O_pl u 2 + O_pl v 2 + 1), O_E (O_iid u 2) (O_iid v 2) 2 i_2 * (V w * O_h (O_hid u v i i_1 i_2) w) = V w * (O_b u w * O_b v w)
  simp only [O_mul f hu hv, O_sum, mul_sum, mul_left_comm (V w)]
end Sos
end
end

-- Module Rad
def Rad.Facts : Prop :=
  (((Numerics.«rx» (0 : ℕ)) = (0 : ℝ)) ∧ (∀ «i» : ℕ, «i» < (Numerics.«rK») → (((0 : ℝ) ≤ (Numerics.«rx» «i»)) ∧ ((Numerics.«rx» «i») < (Numerics.«rx» («i» + (1 : ℕ))))))) ∧
  (∀ «c» : ℕ, «c» < (3 : ℕ) → (∀ «l» : ℕ, «l» < (7 : ℕ) → (((0 : ℝ) ≤ (Numerics.«rh» «c» «l» … (the rest restates the numerics in Lean)
section
noncomputable section
namespace Sos
open QM Finset Numerics Real
def vr (c : ℕ) (r : ℝ) := ∑ j ∈ range (vn c), vc c j * exp (-|vt c j| * r ^ 2)
@[fun_prop] theorem vr_cont (c) : Continuous (vr c) := by unfold vr; /-> ⊢ Continuous fun r => ∑ j ∈ range (vn c), vc c j * rexp (-|vt c j| * r ^ 2) -/ fun_prop
def vv (c : ℕ) (x : Space) := vr c ‖x - RN c‖
@[fun_prop] theorem vv_temp (c) : Tempered (vv c) := by unfold vv vr; /-> ⊢ Tempered fun x => ∑ j ∈ range (vn c), vc c j * rexp (-|vt c j| * ‖x - RN c‖ ^ 2) -/ fun_prop (disch := positivity)
@[fun_prop] theorem vv_wt (c) : Weight (vv c) := by unfold vv vr; /-> ⊢ Weight fun x => ∑ j ∈ range (vn c), vc c j * rexp (-|vt c j| * ‖x - RN c‖ ^ 2) -/ fun_prop (disch := positivity)
theorem btw {a b x : ℝ} (c : ℝ) (h : a ≤ x) (k : x ≤ b) : min (a * c) (b * c) ≤ x * c ∧ x * c ≤ max (a * c) (b * c) := by
  rw [min_le_iff, le_max_iff]
  rcases le_total 0 c with e | e
  exacts [⟨.inl (by nlinarith), .inr (by nlinarith)⟩, ⟨.inr (by nlinarith), .inl (by nlinarith)⟩]
theorem cell {R V : ℝ → ℝ} (hR : Test R) (hV : Continuous V) {a b g h v L : ℝ} (ha : 0 ≤ a) (hab : a < b) (hv : ∀ x, a ≤ x → x ≤ b → v ≤ V x)
    (ck : 0 ≤ L + rcell a b g h v) : (b * h * R b ^ 2 - a * g * R a ^ 2) / 2 ≤ ∫ r in a..b, (r ^ 2 * deriv R r ^ 2 + L * R r ^ 2) / 2 + r ^ 2 * V r * R r ^ 2 := by
  have c0 := hR.smooth.continuous; have c1 := hR.smooth.continuous_deriv (by simp)
  --> c0 : Continuous R;  c1 : Continuous (deriv R)
  obtain ⟨s, rfl⟩ : ∃ s, h = g + s * (b - a) := ⟨(h-g)/(b-a), by rw [div_mul_cancel₀ _ (by linarith)]; /-> ⊢ h = g + (h - g) -/ ring⟩
  --> ⊢ (b * (g + s * (b - a)) * R b ^ 2 - a * g * R a ^ 2) / 2 ≤ …
  rw [rcell, add_sub_cancel_left, mul_div_cancel_right₀ _ (by linarith)] at ck
  --> ck : 0 ≤ L + (2 * min (a ^ 2 * v) (b ^ 2 * v) - max (g + g ^ 2) (g + s * (b - a) + (g + s * (b - a)) ^ 2) - max (a * s) (b * s))
  have d (x) := (((hasDerivAt_id' x).fun_mul ((((hasDerivAt_id' x).sub_const a).const_mul s).const_add g)).fun_mul ((hR.smooth.differentiable (by simp) x).hasDerivAt.fun_pow 2)).div_const 2
  --> d : ∀ (x : ℝ), HasDerivAt (fun x => x * (g + s * (x - a)) * R x ^ 2 / 2) (((1 * (g + s * (x - a)) + x * (s * 1)) * R x ^ 2 + x * (g + s * (x - a)) * (↑2 * R x ^ (2 - 1) * deriv R x)) / 2) x
  refine le_trans (le_of_eq (by ring)) (intervalIntegral.sub_le_integral_of_hasDeriv_right_of_le (g := fun x => x * (g + s * (x - a)) * R x ^ 2 / 2) hab.le (by fun_prop) (fun x _ => (d x).hasDerivWithinAt) (Continuous.integrableOn_Icc (by fun_prop)) fun x ⟨p, q⟩ => ?_)
  --> x : ℝ;  x✝ : x ∈ Set.Ioo a b;  p : a < x;  q : x < b
  --> ⊢ ((1 * (g + s * (x - a)) + x * (s * 1)) * R x ^ 2 + x * (g + s * (x - a)) * (↑2 * R x ^ (2 - 1) * deriv R x)) / 2 ≤ (x ^ 2 * deriv R x ^ 2 + L * R x ^ 2) / 2 + x ^ 2 * V x * R x ^ 2
  have e1 := (btw s p.le q.le).2
  --> e1 : x * s ≤ max (a * s) (b * s)
  have e2 := (btw v (pow_le_pow_left₀ ha p.le 2) (pow_le_pow_left₀ (ha.trans p.le) q.le 2)).1
  --> e2 : min (a ^ 2 * v) (b ^ 2 * v) ≤ x ^ 2 * v
  have e3 := mul_le_mul_of_nonneg_left (hv x p.le q.le) (sq_nonneg x)
  --> e3 : x ^ 2 * v ≤ x ^ 2 * V x
  have e4 : g + s * (x-a) + (g + s * (x-a)) ^ 2 ≤ max (g + g ^ 2) (g + s * (b-a) + (g + s * (b-a)) ^ 2) := by
    have := mul_nonneg (sq_nonneg s) (sub_pos.2 hab).le
    --> this : 0 ≤ s ^ 2 * (b - a)
    have p := (sub_pos.2 p).le; have q := (sub_pos.2 q).le
    --> p : 0 ≤ x - a;  q : 0 ≤ b - x
    rcases le_total 0 (s + 2*g*s + s^2*(x-a)) with e | e
    --> e : 0 ≤ s + 2 * g * s + s ^ 2 * (x - a)
    · apply le_max_of_le_right; /-> ⊢ g + s * (x - a) + (g + s * (x - a)) ^ 2 ≤ g + s * (b - a) + (g + s * (b - a)) ^ 2 -/ linarith [mul_nonneg q e, mul_nonneg q this]
    --> e : s + 2 * g * s + s ^ 2 * (x - a) ≤ 0
    · apply le_max_of_le_left; /-> ⊢ g + s * (x - a) + (g + s * (x - a)) ^ 2 ≤ g + g ^ 2 -/ linarith [mul_nonneg p (neg_nonneg.2 e)]
  generalize g + s * (x-a) = H at *
  --> H : ℝ;  e4 : H + H ^ 2 ≤ max (g + g ^ 2) (g + s * (b - a) + (g + s * (b - a)) ^ 2)
  --> ⊢ ((1 * H + x * (s * 1)) * R x ^ 2 + x * H * (↑2 * R x ^ (2 - 1) * deriv R x)) / 2 ≤ …
  have := mul_nonneg (show 0 ≤ L + 2 * (x^2 * V x) - H - H^2 - x*s by linarith) (sq_nonneg (R x))
  --> this : 0 ≤ (L + 2 * (x ^ 2 * V x) - H - H ^ 2 - x * s) * R x ^ 2
  norm_num; /-> ⊢ ((H + x * s) * R x ^ 2 + x * H * (2 * R x * deriv R x)) / 2 ≤ … -/ linarith [sq_nonneg (x * deriv R x - H * R x)]
theorem rad_nn (f : Rad.Facts) {c l} (hc : c < 3) (hl : l < 7) {R} (hR : Test R) (z : ∀ i < rK, rnode c l i = 1 → R (rx (i+1)) = 0) : 0 ≤ radialEnergy 1 (vr c) l R := by
  obtain ⟨⟨f0, f1⟩, f2, f3, -⟩ := f
  --> f0 : rx 0 = 0;  f1 : ∀ i < rK, 0 ≤ rx i ∧ rx i < rx (i + 1)
  --> f2 : ∀ c < 3, ∀ l < 7, 0 ≤ rh c l rK ∧ ∀ i < rK, 0 ≤ ↑l * (↑l + 1) + rcell (rx i) (rx (i + 1)) (rh c l i) (rend c l i) (vlo c i)
  --> f3 : ∀ c < 3, 0 ≤ ∑ j ∈ range (vn c), if vt c j = 0 then vc c j else -|vc c j| * rexp (-|vt c j| * rx rK ^ 2)
  obtain ⟨f4, f5⟩ := f2 c hc l hl
  --> f4 : 0 ≤ rh c l rK
  --> f5 : ∀ i < rK, 0 ≤ ↑l * (↑l + 1) + rcell (rx i) (rx (i + 1)) (rh c l i) (rend c l i) (vlo c i)
  have c0 := hR.smooth.continuous; have c1 := hR.smooth.continuous_deriv (by simp)
  --> c0 : Continuous R;  c1 : Continuous (deriv R)
  simp only [radialEnergy, Pi.one_apply, one_mul]
  --> ⊢ 0 ≤ ∫ (r : ℝ) in Set.Ioi 0, (r ^ 2 * deriv R r ^ 2 + ↑l * (↑l + 1) * R r ^ 2) / 2 + r ^ 2 * vr c r * R r ^ 2
  set F := fun r => (r ^ 2 * deriv R r ^ 2 + l * (l+1) * R r ^ 2) / 2 + r ^ 2 * vr c r * R r ^ 2
  --> ⊢ 0 ≤ integral (volume.restrict (Set.Ioi 0)) F
  have I : Integrable F := Continuous.integrable_of_hasCompactSupport (by fun_prop) (.intro (hR.compact.union hR.compact.deriv) fun x hx => by
    --> x : ℝ;  hx : x ∉ tsupport R ∪ tsupport (deriv R)  ⊢ F x = 0
    rw [Set.mem_union, not_or] at hx; /-> hx : x ∉ tsupport R ∧ x ∉ tsupport (deriv R) -/ simp [F, image_eq_zero_of_notMem_tsupport hx.1, image_eq_zero_of_notMem_tsupport hx.2])
  have k (i) (hi : i ≤ rK) : 0 ≤ rx i ∧ rx i * rh c l i * R (rx i) ^ 2 / 2 ≤ ∫ r in 0..rx i, F r := by
    induction i with
    --> hi : 0 ≤ rK  ⊢ 0 ≤ rx 0 ∧ rx 0 * rh c l 0 * R (rx 0) ^ 2 / 2 ≤ ∫ (r : ℝ) in 0..rx 0, F r
    | zero => simp [f0]
    | succ i ih =>
      --> ih : i ≤ rK → 0 ≤ rx i ∧ rx i * rh c l i * R (rx i) ^ 2 / 2 ≤ ∫ (r : ℝ) in 0..rx i, F r
      --> hi : i + 1 ≤ rK
      --> ⊢ 0 ≤ rx (i + 1) ∧ rx (i + 1) * rh c l (i + 1) * R (rx (i + 1)) ^ 2 / 2 ≤ ∫ (r : ℝ) in 0..rx (i + 1), F r
      obtain ⟨a, b⟩ := f1 i hi
      --> a : 0 ≤ rx i;  b : rx i < rx (i + 1)
      have : _ ≤ ∫ r in rx i..rx (i+1), F r := cell hR (vr_cont c) a b (v := vlo c i) (fun x p q => sum_le_sum fun j _ => by
        --> x : ℝ;  p : rx i ≤ x;  q : x ≤ rx (i + 1);  j : ℕ;  x✝ : j ∈ range (vn c)
        --> ⊢ min (vc c j * rexp (-|vt c j| * rx i ^ 2)) (vc c j * rexp (-|vt c j| * rx (i + 1) ^ 2)) ≤ vc c j * rexp (-|vt c j| * x ^ 2)
        have := a.trans p
        --> this : 0 ≤ x
        simp only [mul_comm (vc c j), neg_mul]; rw [min_comm]; refine (btw _ ?_ ?_).1 <;> gcongr) (f5 i hi)
      --> this : (rx (i + 1) * rend c l i * R (rx (i + 1)) ^ 2 - rx i * rh c l i * R (rx i) ^ 2) / 2 ≤ ∫ (r : ℝ) in rx i..rx (i + 1), F r
      rw [← intervalIntegral.integral_add_adjacent_intervals (b := rx i) I.intervalIntegrable I.intervalIntegrable]
      --> ⊢ 0 ≤ rx (i + 1) ∧ … ≤ (∫ (x : ℝ) in 0..rx i, F x) + ∫ (x : ℝ) in rx i..rx (i + 1), F x
      have ih := (ih (by omega)).2
      --> ih : rx i * rh c l i * R (rx i) ^ 2 / 2 ≤ ∫ (r : ℝ) in 0..rx i, F r
      refine ⟨by linarith, ?_⟩
      --> ⊢ rx (i + 1) * rh c l (i + 1) * R (rx (i + 1)) ^ 2 / 2 ≤ (∫ (x : ℝ) in 0..rx i, F x) + ∫ (x : ℝ) in rx i..rx (i + 1), F x
      unfold rend at this; split_ifs at this with e
      --> e : rnode c l i = 1
      --> this : (rx (i + 1) * -300 * R (rx (i + 1)) ^ 2 - rx i * rh c l i * R (rx i) ^ 2) / 2 ≤ ∫ (r : ℝ) in rx i..rx (i + 1), F r
      · rw [z i hi e] at this ⊢; /-> this : (rx (i + 1) * -300 * 0 ^ 2 - rx i * rh c l i * R (rx i) ^ 2) / 2 ≤ ∫ (r : ℝ) in rx i..rx (i + 1), F r  ⊢ rx (i + 1) * rh c l (i + 1) * 0 ^ 2 / 2 ≤ (∫ (x : ℝ) in 0..rx i, F x) + ∫ (x : ℝ) in rx i..rx (i + 1), F x -/ linarith
      --> e : ¬rnode c l i = 1
      --> this : (rx (i + 1) * rh c l (i + 1) * R (rx (i + 1)) ^ 2 - rx i * rh c l i * R (rx i) ^ 2) / 2 ≤ ∫ (r : ℝ) in rx i..rx (i + 1), F r
      · linarith
  obtain ⟨a, b⟩ := k rK le_rfl
  --> a : 0 ≤ rx rK;  b : rx rK * rh c l rK * R (rx rK) ^ 2 / 2 ≤ ∫ (r : ℝ) in 0..rx rK, F r
  rw [← intervalIntegral.integral_interval_add_Ioi (b := rx rK) I.integrableOn I.integrableOn]
  --> ⊢ 0 ≤ (∫ (x : ℝ) in 0..rx rK, F x) + ∫ (x : ℝ) in Set.Ioi (rx rK), F x ∂volume
  refine add_nonneg (le_trans (by positivity) b) (setIntegral_nonneg measurableSet_Ioi fun x (hx : _ < x) => ?_)
  --> x : ℝ;  hx : rx rK < x  ⊢ 0 ≤ F x
  have : 0 ≤ vr c x := (f3 c hc).trans (sum_le_sum fun j _ => by
    --> j : ℕ;  x✝ : j ∈ range (vn c)
    --> ⊢ (if vt c j = 0 then vc c j else -|vc c j| * rexp (-|vt c j| * rx rK ^ 2)) ≤ vc c j * rexp (-|vt c j| * x ^ 2)
    split_ifs with e; /-> e : vt c j = 0  ⊢ vc c j ≤ vc c j * rexp (-|vt c j| * x ^ 2) -/ simp [e]
    --> e : ¬vt c j = 0  ⊢ -|vc c j| * rexp (-|vt c j| * rx rK ^ 2) ≤ vc c j * rexp (-|vt c j| * x ^ 2)
    refine le_trans ?_ (mul_le_mul_of_nonneg_right (neg_abs_le _) (exp_pos _).le)
    --> ⊢ -|vc c j| * rexp (-|vt c j| * rx rK ^ 2) ≤ -|vc c j| * rexp (-|vt c j| * x ^ 2)
    simp only [neg_mul]; /-> ⊢ -(|vc c j| * rexp (-(|vt c j| * rx rK ^ 2))) ≤ -(|vc c j| * rexp (-(|vt c j| * x ^ 2))) -/ gcongr)
  simp only [F]; /-> ⊢ 0 ≤ (x ^ 2 * deriv R x ^ 2 + ↑l * (↑l + 1) * R x ^ 2) / 2 + x ^ 2 * vr c x * R x ^ 2 -/ positivity
theorem rad_index (f : Rad.Facts) {c} (hc : c < 3) : IndexLE Trial (fun u => form₁ (vv c) u u) (rcount c) := by
  have : FewBelow Test (form₁ (vv c)) 0 (rcount c) := by
    refine IndexLE.of_conditions (isL2Form_form₁ (vv_wt c)).test.toIsSubspace ((range 6).sigma fun l => Icc (-l : ℤ) l ×ˢ (range rK).filter (rnode c l · = 1))
      (fun a u => partialWave (RN c) a.1 a.2.1 u (rx (a.2.2+1))) (fun a _ t u v hu hv => ?_) (le_trans (le_of_eq ?_) (f.2.2.2.2.1 c hc)) fun u hu h => ?_
    --> a : (_ : ℕ) × ℤ × ℕ
    --> x✝ : a ∈ (range 6).sigma fun l => Icc (-↑l) ↑l ×ˢ {x ∈ range rK | rnode c l x = 1};  t : ℝ
    --> u v : Space → ℝ;  hu : Test u;  hv : Test v
    --> ⊢ (fun u => partialWave (RN c) a.fst a.snd.1 u (rx (a.snd.2 + 1))) (t • u + v) = t * (fun u => partialWave (RN c) a.fst a.snd.1 u (rx (a.snd.2 + 1))) u + (fun u => partialWave (RN c) a.fst a.snd.1 u (rx (a.snd.2 + 1))) v
    · have := hu.smooth.continuous; have := hv.smooth.continuous
      --> this✝ : Continuous u;  this : Continuous v
      simp only [partialWave, Pi.add_apply, Pi.smul_apply, smul_eq_mul, mul_add, mul_left_comm _ t]
      --> ⊢ ∫ (ω : Space), t * (solidHarmonic a.fst a.snd.1 ω * u (RN c + rx (a.snd.2 + 1) • ω)) + solidHarmonic a.fst a.snd.1 ω * v (RN c + rx (a.snd.2 + 1) • ω) ∂solidAngle = t * ∫ (ω : Space), solidHarmonic a.fst a.snd.1 ω * u (RN c + rx (a.snd.2 + 1) • ω) ∂solidAngle + ∫ (ω : Space), solidHarmonic a.fst a.snd.1 ω * v (RN c + rx (a.snd.2 + 1) • ω) ∂solidAngle
      rw [integral_add, integral_const_mul] <;> exact integrable_solidAngle (by fun_prop)
    --> ⊢ #((range 6).sigma fun l => Icc (-↑l) ↑l ×ˢ {x ∈ range rK | rnode c l x = 1}) = ∑ l ∈ range 6, (2 * l + 1) * ∑ i ∈ range rK, if rnode c l i = 1 then 1 else 0
    · simp only [card_sigma, card_product, card_filter, Int.card_Icc]; congr! 2; /-> a✝ : x✝ ∈ range 6  ⊢ (↑x✝ + 1 - -↑x✝).toNat = 2 * x✝ + 1 -/ omega
    --> u : Space → ℝ;  hu : Test u
    --> h : ∀ a ∈ (range 6).sigma fun l => Icc (-↑l) ↑l ×ˢ {x ∈ range rK | rnode c l x = 1}, partialWave (RN c) a.fst a.snd.1 u (rx (a.snd.2 + 1)) = 0
    --> ⊢ 0 ≤ form₁ (vv c) u u - 0 * ∫ (x : Space), u x ^ 2
    · have := sum_radialEnergy_le (w := 1) (v := vr c) (RN c) 6 hu (by simp) continuous_const.locallyIntegrable (Continuous.locallyIntegrable (by fun_prop)) measurable_const (vr_cont c).measurable
        fun R hR => rad_nn f hc (by simp) hR fun i hi e => (f.2.2.2.1 c hc i hi e).elim
      --> this : ∑ l ∈ range 6, ∑ m ∈ Icc (-↑l) ↑l, radialEnergy 1 (vr c) l (partialWave (RN c) l m u) ≤ ∫ (x : Space), 1 ‖x - RN c‖ * (gradSq u x / 2) + vr c ‖x - RN c‖ * u x ^ 2
      refine (sum_nonneg fun l hl => sum_nonneg fun m hm => rad_nn f hc (by simp at hl; omega) (by fun_prop) fun i hi e => h ⟨l,m,i⟩ (mem_sigma.2 ⟨hl, mem_product.2 ⟨hm, by simp [hi, e]⟩⟩)).trans (this.trans_eq ?_)
      --> ⊢ ∫ (x : Space), 1 ‖x - RN c‖ * (gradSq u x / 2) + vr c ‖x - RN c‖ * u x ^ 2 = …
      simp [form₁, gradSq, vv, sq, sum_div]
  simpa [FewBelow] using fewBelow_trial (vv_wt c) this
end Sos
end
end

-- Module One
def One.Facts : Prop :=
  (((Numerics.«ncore») ≤ (Numerics.«O_np»)) ∧ (((0 : ℝ) < (Numerics.«delta»)) ∧ ((Numerics.«goff» (3 : ℕ)) ≤ (Numerics.«mg»)))) ∧
  (∀ «u» : ℕ, «u» < (Numerics.«ncore») → (∀ «v» : ℕ, «v» < (Numerics.«ncore») → (∀ «x» : ℕ, «x» < (((Numerics.«O_pl» «u» (0 : ℕ)) + … (the rest restates the numerics in Lean)
section
noncomputable section
namespace Sos
open QM Finset Numerics Real
def mlt (a : ℕ) (x : Space) := ∑ j ∈ range (mn a), mc a j * exp (-mxp a j * ‖x - RN (a % 3)‖ ^ 2)
theorem mt_nn (a j) : 0 ≤ mxp a j := by unfold mxp; /-> ⊢ 0 ≤ if a < 3 then |vt a j| else 0 -/ positivity
theorem mlt_eq (a) : mlt a = if a < 3 then vv a else fun _ => 1 := by
  ext x; /-> x : Space  ⊢ mlt a x = (if a < 3 then vv a else fun x => 1) x -/ split_ifs with h <;> simp [mlt, mn, mc, mxp, h, vv, vr, Nat.mod_eq_of_lt]
@[fun_prop] theorem mlt_temp (a) : Tempered (mlt a) := by rw [mlt_eq]; /-> ⊢ Tempered (if a < 3 then vv a else fun x => 1) -/ split_ifs <;> fun_prop
theorem hv0_eq (h a b) : ∫ x, mlt a x * mlt b x * O_h h x = hv0 h a b := by
  have k (i j) : HI (fun x => exp (-(mxp a i + mxp b j) * ‖x - .toLp 2 fun k => mC a b i j k‖ ^ 2) * O_h h x) _ :=
    have p := add_nonneg (mt_nn a i) (mt_nn b j)
    ⟨((O_h_tr h).tempered_mul ((Tempered.id.sub (.const _)).gaussian p)).integrable, hermiteGauss_gaussian (O_pe_pos _) p⟩
  --> k : ∀ (i j : ℕ), HI (fun x => rexp (-(mxp a i + mxp b j) * ‖x - WithLp.toLp 2 fun k => mC a b i j ↑k‖ ^ 2) * O_h h x) (√(π / (O_pe (O_hs h) + (mxp a i + mxp b j))) ^ 3 * hermiteGauss (O_pe (O_hs h) * (mxp a i + mxp b j) / (O_pe (O_hs h) + (mxp a i + mxp b j))) (fun k => O_ht h ↑k) (O_P (O_hs h) - WithLp.toLp 2 fun k => mC a b i j ↑k))
  refine ((HI.lin (mn a) (fun _ => 1) fun i _ => HI.lin (mn b) (mK a b i) fun j _ => k i j).cg (fun x => ?_) ?_).2
  --> x : Space
  --> ⊢ ∑ i ∈ range (mn a), 1 * ∑ i_1 ∈ range (mn b), mK a b i i_1 * (rexp (-(mxp a i + mxp b i_1) * ‖x - WithLp.toLp 2 fun k => mC a b i i_1 ↑k‖ ^ 2) * O_h h x) = mlt a x * mlt b x * O_h h x
  · simp only [one_mul]; rw [mlt, mlt, sum_mul_sum]; simp only [sum_mul]
    --> ⊢ ∑ x_1 ∈ range (mn a), ∑ x_2 ∈ range (mn b), mK a b x_1 x_2 * (rexp (-(mxp a x_1 + mxp b x_2) * ‖x - WithLp.toLp 2 fun k => mC a b x_1 x_2 ↑k‖ ^ 2) * O_h h x) = ∑ x_1 ∈ range (mn a), ∑ i ∈ range (mn b), mc a x_1 * rexp (-mxp a x_1 * ‖x - RN (a % 3)‖ ^ 2) * (mc b i * rexp (-mxp b i * ‖x - RN (b % 3)‖ ^ 2)) * O_h h x
    refine scg fun i _ => scg fun j _ => ?_
    --> i : ℕ;  x✝¹ : i < mn a;  j : ℕ;  x✝ : j < mn b
    --> ⊢ mK a b i j * (rexp (-(mxp a i + mxp b j) * ‖x - WithLp.toLp 2 fun k => mC a b i j ↑k‖ ^ 2) * O_h h x) = mc a i * rexp (-mxp a i * ‖x - RN (a % 3)‖ ^ 2) * (mc b j * rexp (-mxp b j * ‖x - RN (b % 3)‖ ^ 2)) * O_h h x
    rw [← mul_assoc, mK, mul_mul_mul_comm (mc a i) (exp _), mul_assoc (_ * _) (exp _) (exp _), ← exp_add, ← exp_add]; congr 3
    --> ⊢ -(mxp a i * mfr (mxp a i) (mxp b j)) * dist2 (a % 3) (b % 3) + -(mxp a i + mxp b j) * … = -mxp a i * ‖x - RN (a % 3)‖ ^ 2 + -mxp b j * ‖x - RN (b % 3)‖ ^ 2
    simp only [EuclideanSpace.real_norm_sq_eq, dist2, sum_range, mul_sum, ← sum_add_distrib, PiLp.sub_apply, RN_ap, mC]
    --> ⊢ ∑ x_1, (… * (XN (a % 3) ↑x_1 - XN (b % 3) ↑x_1) ^ 2 + -(mxp a i + mxp b j) * (x.ofLp x_1 - (XN (a % 3) ↑x_1 + mfr (mxp a i) (mxp b j) * (XN (b % 3) ↑x_1 - XN (a % 3) ↑x_1))) ^ 2) = ∑ x_1, (-mxp a i * (x.ofLp x_1 - XN (a % 3) ↑x_1) ^ 2 + -mxp b j * (x.ofLp x_1 - XN (b % 3) ↑x_1) ^ 2)
    refine sum_congr rfl fun k _ => ?_
    --> k : Fin 3;  x✝ : k ∈ univ
    --> ⊢ … * (XN (a % 3) ↑k - XN (b % 3) ↑k) ^ 2 + -(mxp a i + mxp b j) * (x.ofLp k - (XN (a % 3) ↑k + mfr (mxp a i) (mxp b j) * (XN (b % 3) ↑k - XN (a % 3) ↑k))) ^ 2 = -mxp a i * (x.ofLp k - XN (a % 3) ↑k) ^ 2 + -mxp b j * (x.ofLp k - XN (b % 3) ↑k) ^ 2
    have := mt_nn a i; have := mt_nn b j
    --> this✝ : 0 ≤ mxp a i;  this : 0 ≤ mxp b j
    unfold mfr; split_ifs with e
    --> e : mxp a i + mxp b j = 0
    --> ⊢ -(mxp a i * 0) * (XN (a % 3) ↑k - XN (b % 3) ↑k) ^ 2 + -(mxp a i + mxp b j) * (x.ofLp k - (XN (a % 3) ↑k + 0 * (XN (b % 3) ↑k - XN (a % 3) ↑k))) ^ 2 = …
    · rw [show mxp a i = 0 by linarith, show mxp b j = 0 by linarith]; /-> ⊢ -(0 * 0) * (XN (a % 3) ↑k - XN (b % 3) ↑k) ^ 2 + -(0 + 0) * … = -0 * (x.ofLp k - XN (a % 3) ↑k) ^ 2 + -0 * (x.ofLp k - XN (b % 3) ↑k) ^ 2 -/ ring
    --> e : ¬mxp a i + mxp b j = 0
    --> ⊢ -(mxp a i * (mxp b j / (mxp a i + mxp b j))) * (XN (a % 3) ↑k - XN (b % 3) ↑k) ^ 2 + -(mxp a i + mxp b j) * (x.ofLp k - (XN (a % 3) ↑k + mxp b j / (mxp a i + mxp b j) * (XN (b % 3) ↑k - XN (a % 3) ↑k))) ^ 2 = …
    · field_simp; /-> ⊢ -(mxp a i * mxp b j * (XN (a % 3) ↑k - XN (b % 3) ↑k) ^ 2) + -((mxp a i + mxp b j) * x.ofLp k - ((mxp a i + mxp b j) * XN (a % 3) ↑k + mxp b j * (XN (b % 3) ↑k - XN (a % 3) ↑k))) ^ 2 = (mxp a i + mxp b j) * (-(mxp a i * (x.ofLp k - XN (a % 3) ↑k) ^ 2) + -(mxp b j * (x.ofLp k - XN (b % 3) ↑k) ^ 2)) -/ ring
  --> ⊢ ∑ i ∈ range (mn a), 1 * ∑ i_1 ∈ range (mn b), mK a b i i_1 * (√(π / (O_pe (O_hs h) + (mxp a i + mxp b i_1))) ^ 3 * hermiteGauss (O_pe (O_hs h) * (mxp a i + mxp b i_1) / (O_pe (O_hs h) + (mxp a i + mxp b i_1))) (fun k => O_ht h ↑k) (O_P (O_hs h) - WithLp.toLp 2 fun k => mC a b i i_1 ↑k)) = hv0 h a b
  · simp only [one_mul]; refine scg fun i _ => scg fun j _ => ?_
    --> i : ℕ;  x✝¹ : i < mn a;  j : ℕ;  x✝ : j < mn b
    --> ⊢ mK a b i j * (√(π / (O_pe (O_hs h) + (mxp a i + mxp b j))) ^ 3 * hermiteGauss (O_pe (O_hs h) * (mxp a i + mxp b j) / (O_pe (O_hs h) + (mxp a i + mxp b j))) (fun k => O_ht h ↑k) (O_P (O_hs h) - WithLp.toLp 2 fun k => mC a b i j ↑k)) = mK a b i j * hgi h (O_pe (O_hs h)) (mxp a i + mxp b j) (O_pc (O_hs h) 0 - mC a b i j 0) (O_pc (O_hs h) 1 - mC a b i j 1) (O_pc (O_hs h) 2 - mC a b i j 2)
    simp only [hermiteGauss, hgi, EuclideanSpace.real_norm_sq_eq, Fin.prod_univ_three, Fin.sum_univ_three]; simp only [sq]; rfl
theorem hv0_odd (h a b) (e : O_ht h 1 % 2 = 1) : hv0 h a b = 0 := by
  have h1 (p) (t : ℕ) (e : t % 2 = 1) : qm_gauss_derivative t p 0 = 0 := by
    induction t using Nat.strong_induction_on with | _ t ih => ?_
    --> ih : ∀ m < t, m % 2 = 1 → qm_gauss_derivative m p 0 = 0
    rw [qm_gauss_derivative]; split_ifs; omega; simp; /-> h✝¹ : ¬t = 0;  h✝ : ¬t = 1  ⊢ -2 * p * (0 * qm_gauss_derivative (t - 1) p 0 + ↑(t - 1) * qm_gauss_derivative (t - 2) p 0) = 0 -/ simp [ih (t-2) (by omega) (by omega)]
  have z (c) : XN c 1 = 0 := rfl
  simp [hv0, hgi, O_pc, mC, z, h1 _ _ e]
theorem tri2 (n) (F : ℕ → ℕ → ℝ) : ∑ i ∈ range n, ∑ j ∈ range n, F i j = ∑ i ∈ range n, (∑ j ∈ range i, (F i j + F j i) + F i i) := by
  induction n with
  | zero => simp
  | succ n ih => rw [sum_range_succ (fun i => _ + F i i), ← ih]; simp only [sum_range_succ, sum_add_distrib]; ring
theorem hv2_eq (h a b) : hv0 h a b = hv2 h a b := by
  unfold hv2; split_ifs with e
  --> e : a = b  ⊢ hv0 h a b = ∑ i ∈ range (mn a), (2 * ∑ j ∈ range i, hv1 h a a i j + hv1 h a a i i)
  · subst e; refine (tri2 _ (hv1 h a a)).trans (scg fun i _ => congrArg (· + _) ?_)
    --> i : ℕ;  x✝ : i < mn a
    --> ⊢ ∑ j ∈ range i, (hv1 h a a i j + hv1 h a a j i) = 2 * ∑ j ∈ range i, hv1 h a a i j
    rw [mul_sum]; refine scg fun j _ => ?_
    --> j : ℕ;  x✝ : j < i  ⊢ hv1 h a a i j + hv1 h a a j i = 2 * hv1 h a a i j
    simp [hv1, mK, mC, dist2, add_comm (mxp a j)]; ring
  --> e : ¬a = b  ⊢ hv0 h a b = hv0 h a b
  · rfl
def atm (i : ℕ) (x : Space) := mlt (am i) x * O_b (au i) x
@[fun_prop] theorem atm_tr (i) : Trial (atm i) := (O_b_tr _).tempered_mul (mlt_temp _)
def lc (n : ℕ) (b : ℕ → Space → ℝ) (c : ℕ → ℝ) (x : Space) := ∑ i ∈ range n, c i * b i x
theorem lc_tr {n b} (h : ∀ i, Trial (b i)) (c) : Trial (lc n b c) := Trial.sum _ fun i _ => (h i).const_mul _
def FA := lc natm atm
def FC := lc ncore O_b
@[fun_prop] theorem FA_tr (c) : Trial (FA c) := lc_tr atm_tr c
@[fun_prop] theorem FC_tr (c) : Trial (FC c) := lc_tr O_b_tr c
def ip (f g : Space → ℝ) := ∫ x, f x * g x
theorem ip_comm (f g) : ip f g = ip g f := by simp only [ip, mul_comm]
theorem ip_lc {n b g} (h : ∀ i, Trial (b i)) (hg : Trial g) (c) : ip (lc n b c) g = ∑ i ∈ range n, c i * ip (b i) g :=
  ((HI.lin n c fun i _ => (⟨by fun_prop, rfl⟩ : HI (fun x => b i x * g x) _)).cg (by simp [lc, sum_mul, mul_assoc]) rfl).2
theorem ip_ll {n m b d} (h : ∀ i, Trial (b i)) (k : ∀ i, Trial (d i)) (c e) : ip (lc n b c) (lc m d e) = ∑ j ∈ range m, e j * ∑ i ∈ range n, c i * ip (d j) (b i) := by
  rw [ip_comm, ip_lc k (lc_tr h c)]; /-> ⊢ ∑ i ∈ range m, e i * ip (d i) (lc n b c) = ∑ j ∈ range m, e j * ∑ i ∈ range n, c i * ip (d j) (b i) -/ simp only [ip_comm (d _), ip_lc h (k _)]
theorem am_add {a u} (h : a < 3 ∧ u < ncore ∨ a = 3) : am (a * ncore + u) = a ∧ au (a * ncore + u) = u := by
  have : am (a * ncore + u) = a := by
    have : a < 4 := by omega
    unfold am; /-> ⊢ (if a * ncore + u < ncore then 0 else if a * ncore + u < 2 * ncore then 1 else if a * ncore + u < 3 * ncore then 2 else 3) = a -/ interval_cases a <;> split_ifs <;> omega
  simp [au, this]
variable (p : O_Prim.Facts) (f : One.Facts)
include p f in
theorem AG_eq {i j} (hi : i < natm) (hj : j < natm) : ip (atm i) (atm j) = AG i j := by
  have k {i j} (hi : i < natm) (h : j ≤ i) : ip (atm i) (atm j) = AG0 i j := by
    have := f.1.1
    --> this : ncore ≤ O_np
    obtain ⟨a, b, c, d⟩ : au i < O_np ∧ au j < O_np ∧ am j ≤ am i ∧ (am i = 3 ∨ au i < ncore ∧ au j < ncore) := by
      unfold natm at hi; unfold au am; /-> hi : i < 3 * ncore + O_np  ⊢ (long) -/ split_ifs <;> omega
    rw [AG0, if_pos h]
    --> ⊢ ip (atm i) (atm j) = ∑ hx ∈ range (O_pl (au i) 0 + O_pl (au j) 0 + 1), O_E (O_iid (au i) 0) (O_iid (au j) 0) 0 hx * ∑ hy ∈ range (O_pl (au i) 1 + O_pl (au j) 1 + 1), O_E (O_iid (au i) 1) (O_iid (au j) 1) 1 hy * ∑ hz ∈ range (O_pl (au i) 2 + O_pl (au j) 2 + 1), O_E (O_iid (au i) 2) (O_iid (au j) 2) 2 hz * HV (O_hid (au i) (au j) hx hy hz) (am i) (am j)
    refine Eq.trans (by unfold ip atm; congr! 2; ring) ((O_pot p a b (V := fun x => mlt (am i) x * mlt (am j) x) (by fun_prop)).trans ?_)
    --> ⊢ (O_sum (au i) (au j) fun h => ∫ (x : Space), mlt (am i) x * mlt (am j) x * O_h h x) = …
    refine scg fun x hx => congrArg _ <| scg fun y hy => congrArg _ <| scg fun z hz => congrArg _ <| (hv0_eq ..).trans ?_
    --> x : ℕ;  hx : x < O_pl (au i) 0 + O_pl (au j) 0 + 1;  y : ℕ
    --> hy : y < O_pl (au i) 1 + O_pl (au j) 1 + 1;  z : ℕ;  hz : z < O_pl (au i) 2 + O_pl (au j) 2 + 1
    --> ⊢ hv0 (O_hid (au i) (au j) x y z) (am i) (am j) = HV (O_hid (au i) (au j) x y z) (am i) (am j)
    rw [HV, if_pos ⟨c, d.imp id fun d => f.2.1 _ d.1 _ d.2 x hx y hy z hz⟩]
    --> ⊢ … = if O_ht (O_hid (au i) (au j) x y z) 1 % 2 = 1 then 0 else hv2 (O_hid (au i) (au j) x y z) (am i) (am j)
    split_ifs with e; exact hv0_odd _ _ _ e; /-> e : ¬O_ht (O_hid (au i) (au j) x y z) 1 % 2 = 1  ⊢ hv0 (O_hid (au i) (au j) x y z) (am i) (am j) = hv2 (O_hid (au i) (au j) x y z) (am i) (am j) -/ exact hv2_eq ..
  unfold AG; split_ifs with h
  --> h : j ≤ i  ⊢ ip (atm i) (atm j) = AG0 i j
  exacts [k hi h, (ip_comm ..).trans (k hj (by omega))]
include p f in
theorem ip_AA (c e) : ip (FA c) (FA e) = ∑ j ∈ range natm, e j * ∑ i ∈ range natm, c i * AG j i :=
  (ip_ll atm_tr atm_tr c e).trans <| scg fun j hj => congrArg _ <| scg fun i hi => by rw [AG_eq p f hj hi]
include p f in
theorem ip_AC (c e) : ip (FA c) (FC e) = ∑ u ∈ range ncore, e u * ∑ i ∈ range natm, c i * AG (3 * ncore + u) i :=
  (ip_ll atm_tr O_b_tr c e).trans <| scg fun j hj => congrArg _ <| scg fun i hi => by
    --> ⊢ c i * ip (O_b j) (atm i) = c i * AG (3 * ncore + j) i
    rw [← AG_eq p f (by have := f.1.1; unfold natm; omega) hi]; congr 2; ext x; /-> x : Space  ⊢ O_b j x = atm (3 * ncore + j) x -/ simp [atm, am_add, mlt_eq]
include f in
theorem lap_eq {u} (hu : u < ncore) (x) : -lap (O_b u) x / 2 = ∑ w ∈ range O_np, Lm w u * O_b w x := by
  simp only [Lm, div_mul_eq_mul_div, neg_mul, ← sum_div, sum_neg_distrib, sum_mul]; congr 2
  --> ⊢ lap (O_b u) x = ∑ x_1 ∈ range O_np, ∑ i ∈ range 3, lcoef u i x_1 * O_b x_1 x
  rw [sum_comm, sum_range, O_b, lap_gto]; refine sum_congr rfl fun k _ => ?_
  --> k : Fin 3;  x✝ : k ∈ univ  ⊢ (long)
  obtain ⟨a, b, c, d, e⟩ := f.2.2.1 u hu k k.2
  --> a : lup u ↑k < O_np;  b : ldn u ↑k < O_np;  c : O_sh (lup u ↑k) = O_sh u
  --> d : O_sh (ldn u ↑k) = O_sh u
  --> e : ∀ j < 3, (O_pl (lup u ↑k) j = if j = ↑k then O_pl u ↑k + 2 else O_pl u j) ∧ O_pl (ldn u ↑k) j = if j = ↑k then O_pl u ↑k - 2 else O_pl u j
  --> ⊢ (long)
  simp only [lcoef, add_mul _ _ (O_b _ x), sub_mul _ _ (O_b _ x), sum_add_distrib, sum_sub_distrib, ite_mul, zero_mul, sum_ite_eq, mem_range, a, b, hu.trans_le f.1.1, if_true]
  simp only [O_b, c, d]
  congr! 3 <;> [congr 1; skip] <;> ext j <;> simp [e j j.2, Function.update_apply, Fin.ext_iff]
def opv (α : ℕ → ℝ) (β : ℝ) (x : ℕ → ℝ) (i : ℕ) : ℝ := if am i < 3 then α (am i) * x (au i) else
  (∑ c ∈ range 3, α c) * (∑ u ∈ range ncore, Lm (au i) u * x u) + if au i < ncore then β * x (au i) else 0
include f in
theorem op_fun (α β x y) : FA (opv α β x) y = ∑ c ∈ range 3, α c * ∑ u ∈ range ncore, x u * (-lap (O_b u) y / 2 + vv c y * O_b u y) + β * FC x y := by
  have s (F : ℕ → ℝ) : ∑ i ∈ range natm, F i = ∑ c ∈ range 3, ∑ u ∈ range ncore, F (c * ncore + u) + ∑ u ∈ range O_np, F (3 * ncore + u) := by
    rw [natm, sum_range_add, ← sum_range_div_mod]; /-> ⊢ ∑ x ∈ range (3 * ncore), F x + ∑ x ∈ range O_np, F (3 * ncore + x) = ∑ p ∈ range (3 * ncore), F (p / ncore * ncore + p % ncore) + ∑ u ∈ range O_np, F (3 * ncore + u) -/ simp only [Nat.div_add_mod']
  rw [FA, lc, s, scg fun c hc => scg (g := fun u => α c * (x u * (vv c y * O_b u y))) fun u hu => by simp [opv, atm, am_add, hc, hu, mlt_eq, mul_assoc]]
  --> ⊢ ∑ i ∈ range 3, ∑ i_1 ∈ range ncore, α i * (x i_1 * (vv i y * O_b i_1 y)) + ∑ u ∈ range O_np, opv α β x (3 * ncore + u) * atm (3 * ncore + u) y = …
  have a : ∑ u ∈ range ncore, x u * (-lap (O_b u) y / 2) = ∑ w ∈ range O_np, (∑ u ∈ range ncore, Lm w u * x u) * O_b w y := by
    simp only [sum_mul]; rw [sum_comm]; refine scg fun u hu => ?_; rw [lap_eq f hu, mul_sum]; congr! 1; /-> u : ℕ;  hu : u < ncore;  x✝ : ℕ;  a✝ : x✝ ∈ range O_np  ⊢ x u * (Lm x✝ u * O_b x✝ y) = Lm x✝ u * x u * O_b x✝ y -/ ring
  have b : ∑ u ∈ range O_np, (if u < ncore then β * (x u * O_b u y) else 0) = β * FC x y := by
    rw [← sum_filter, FC, lc, mul_sum]; congr 1; ext; have := f.1.1; simp; /-> a✝ : ℕ;  this : ncore ≤ O_np  ⊢ a✝ < ncore → a✝ < O_np -/ omega
  simp only [mul_add, sum_add_distrib, a, ← mul_sum, ← sum_mul]
  --> ⊢ ∑ x_1 ∈ range 3, α x_1 * ∑ i ∈ range ncore, x i * (vv x_1 y * O_b i y) + … = (∑ i ∈ range 3, α i) * ∑ w ∈ range O_np, (∑ u ∈ range ncore, Lm w u * x u) * O_b w y + ∑ x_1 ∈ range 3, α x_1 * ∑ x_2 ∈ range ncore, x x_2 * (vv x_1 y * O_b x_2 y) + β * FC x y
  simp [opv, atm, am_add, mlt_eq, add_mul, sum_add_distrib, mul_assoc, b, ← mul_sum]; /-> ⊢ … + ((∑ c ∈ range 3, α c) * ∑ i ∈ range O_np, (∑ x_1 ∈ range ncore, Lm i x_1 * x x_1) * O_b i y + β * FC x y) = (∑ c ∈ range 3, α c) * … + … + β * FC x y -/ ring
include f in
theorem op_eq (α β x) {w} (hw : Trial w) : ip (FA (opv α β x)) w = ∑ c ∈ range 3, α c * form₁ (vv c) (FC x) w + β * ip (FC x) w := by
  have t (u) : Trial (lap (O_b u)) := trial_lap_gto (O_ex_pos _)
  have t2 (c u) : Trial fun y => -lap (O_b u) y / 2 + vv c y * O_b u y := Trial.add (by fun_prop) ((O_b_tr u).tempered_mul (vv_temp c))
  have k (c) : HI (fun y => ∑ u ∈ range ncore, x u * ((-lap (O_b u) y / 2 + vv c y * O_b u y) * w y)) (form₁ (vv c) (FC x) w) := by
    unfold FC lc; rw [form₁_sum (vv_wt c) _ _ (fun u _ => O_b_tr u) hw]
    --> ⊢ HI … (∑ i ∈ range ncore, x i * form₁ (vv c) (O_b i) w)
    refine HI.lin _ _ fun u _ => ⟨by fun_prop, (green₁ [] (vv_wt c) (O_b_tr u) hw (.of_integrable (t2 c u).integrable) (fun _ _ => contDiff_gto.contDiffAt) fun _ _ => rfl).symm⟩
  have := HI.lin 3 α fun c _ => k c
  --> this : HI (fun x_1 => ∑ i ∈ range 3, α i * ∑ u ∈ range ncore, x u * ((-lap (O_b u) x_1 / 2 + vv i x_1 * O_b u x_1) * w x_1)) (∑ i ∈ range 3, α i * form₁ (vv i) (FC x) w)
  rw [← this.2, ip, ip, ← integral_const_mul, ← integral_add this.1 (by fun_prop)]
  --> ⊢ ∫ (x_1 : Space), FA (opv α β x) x_1 * w x_1 = ∫ (a : Space), ∑ i ∈ range 3, α i * ∑ u ∈ range ncore, x u * ((-lap (O_b u) a / 2 + vv i a * O_b u a) * w a) + β * (FC x a * w a)
  congr! 2; /-> x✝ : Space  ⊢ FA (opv α β x) x✝ * w x✝ = ∑ i ∈ range 3, α i * ∑ u ∈ range ncore, x u * ((-lap (O_b u) x✝ / 2 + vv i x✝ * O_b u x✝) * w x✝) + β * (FC x x✝ * w x✝) -/ simp only [op_fun f, add_mul, sum_mul, mul_assoc]
def ph (k : ℕ) := FC (gu k)
def gg (k : ℕ) := FA (gv k)
@[fun_prop] theorem ph_tr (k) : Trial (ph k) := FC_tr _
@[fun_prop] theorem gg_tr (k) : Trial (gg k) := FA_tr _
include f in
theorem ph_eq {k} (hk : k < mg) (x) : ph k x = ∑ e ∈ range (gn k), gcf k e * O_b (gix k e) x := by
  simp only [ph, FC, lc, gu, sum_mul]; rw [sum_comm]; /-> ⊢ ∑ y ∈ range (gn k), ∑ x_1 ∈ range ncore, (if gix k y = x_1 then gcf k y else 0) * O_b x_1 x = … -/ exact scg fun e he => by simp [f.2.2.2.1 k hk e he]
include f in
theorem gg_ph {k} (hk : goff 3 ≤ k) : gg k = ph k := by
  have : gty k = 3 := by simp [goff, sum_range_succ, gty] at hk ⊢; /-> hk : rcount 0 + rcount 1 + rcount 2 ≤ k  ⊢ (if k < rcount 0 then 0 else if k < rcount 0 + rcount 1 then 1 else if k < rcount 0 + rcount 1 + rcount 2 then 2 else 3) = 3 -/ grind
  ext y; refine (op_fun f (gal k) (gal k 3) (gu k) y).trans ?_; /-> y : Space  ⊢ ∑ c ∈ range 3, gal k c * ∑ u ∈ range ncore, gu k u * (-lap (O_b u) y / 2 + vv c y * O_b u y) + gal k 3 * FC (gu k) y = ph k y -/ simp [gal, this, sum_range_succ, ph]
include p f in
theorem ipu_eq (k l) : ip (gg k) (ph l) = ipu k l := ip_AC p f _ _
def AF (u w : Space → ℝ) := ∑ c ∈ range 3, theta c * form₁ (vv c) u w + delta * ip u w + ∑ k ∈ range (goff 3), gw k * (ip (gg k) u * ip (gg k) w)
theorem ip_form : IsForm Trial ip := by
  have := isForm_potential (X := Space) (Weight.const 1); simp only [one_mul] at this; exact this
theorem AF_form : IsForm Trial AF :=
  have s := ip_form.toIsSubspace
  ((IsForm.sum s fun c _ => (isL2Form_form₁ (vv_wt c)).toIsForm.mul _).add (ip_form.mul _)).add (IsForm.sum s fun k _ => ((ip_form.linear _ (gg_tr k)).isForm s).mul _)
include p f in
theorem AF_co (r : Rad.Facts) {w} (hw : Trial w) : delta * ip w w ≤ AF w w := by
  have k (c) (hc : c < 3) : 0 ≤ theta c * form₁ (vv c) w w + ∑ i ∈ range (rcount c), gw (goff c + i) * (ip (gg (goff c + i)) w * ip (gg (goff c + i)) w) := by
    obtain ⟨a, b, d⟩ := f.2.2.2.2.1 c hc
    --> a : 0 ≤ theta c;  b : ∀ i < rcount c, 0 < gd (goff c + i)
    --> d : psd (rcount c) fun i j => -ipu (goff c + i) (goff c + j) - if i = j then gd (goff c + i) else 0
    have t (i) (hi : i < rcount c) : gty (goff c + i) = c := by interval_cases c <;> simp [gty, goff, sum_range_succ] <;> grind
    have e (i) (hi : i < rcount c) {w} (hw : Trial w) : ip (gg (goff c + i)) w = form₁ (vv c) (ph (goff c + i)) w :=
      (op_eq f (gal _) (gal _ 3) (gu _) hw).trans (by simp [gal, t i hi, hc, hc.ne, ph])
    refine (mul_nonneg a ((isL2Form_form₁ (vv_wt c)).toIsForm.finite_rank_le (rad_index r hc) (fun i _ => ph_tr (goff c + i)) b
      (psd_congr d fun i hi j _ => by rw [← ipu_eq p f, e i hi (ph_tr _)]) w hw)).trans_eq ?_
    --> ⊢ theta c * (form₁ (vv c) w w + ∑ i ∈ range (rcount c), form₁ (vv c) (ph (goff c + i)) w ^ 2 / gd (goff c + i)) = …
    rw [mul_add, mul_sum]; congr 1; refine scg fun i hi => ?_; rw [e i hi hw, gw, t i hi]; /-> i : ℕ;  hi : i < rcount c  ⊢ theta c * (… / gd (goff c + i)) = theta c / gd (goff c + i) * (form₁ (vv c) (ph (goff c + i)) w * form₁ (vv c) (ph (goff c + i)) w) -/ ring
  have a := k 0 (by simp); have b := k 1 (by simp); have c := k 2 (by simp)
  --> a : 0 ≤ theta 0 * form₁ (vv 0) w w + ∑ i ∈ range (rcount 0), gw (goff 0 + i) * (ip (gg (goff 0 + i)) w * ip (gg (goff 0 + i)) w)
  --> b : 0 ≤ theta 1 * form₁ (vv 1) w w + ∑ i ∈ range (rcount 1), gw (goff 1 + i) * (ip (gg (goff 1 + i)) w * ip (gg (goff 1 + i)) w)
  --> c : 0 ≤ theta 2 * form₁ (vv 2) w w + ∑ i ∈ range (rcount 2), gw (goff 2 + i) * (ip (gg (goff 2 + i)) w * ip (gg (goff 2 + i)) w)
  simp only [AF, goff, sum_range_succ, range_zero, sum_empty, zero_add] at a b c ⊢
  --> a : 0 ≤ theta 0 * form₁ (vv 0) w w + ∑ x ∈ range (rcount 0), gw x * (ip (gg x) w * ip (gg x) w)
  --> b : 0 ≤ theta 1 * form₁ (vv 1) w w + ∑ x ∈ range (rcount 1), gw (rcount 0 + x) * (ip (gg (rcount 0 + x)) w * ip (gg (rcount 0 + x)) w)
  --> c : 0 ≤ theta 2 * form₁ (vv 2) w w + ∑ x ∈ range (rcount 2), gw (rcount 0 + rcount 1 + x) * (ip (gg (rcount 0 + rcount 1 + x)) w * ip (gg (rcount 0 + rcount 1 + x)) w)
  --> ⊢ delta * ip w w ≤ theta 0 * form₁ (vv 0) w w + theta 1 * form₁ (vv 1) w w + theta 2 * form₁ (vv 2) w w + delta * ip w w + ∑ x ∈ range (rcount 0 + rcount 1 + rcount 2), gw x * (ip (gg x) w * ip (gg x) w)
  rw [sum_range_add, sum_range_add]; /-> ⊢ delta * ip w w ≤ … + (∑ x ∈ range (rcount 0), gw x * (ip (gg x) w * ip (gg x) w) + ∑ x ∈ range (rcount 1), gw (rcount 0 + x) * (ip (gg (rcount 0 + x)) w * ip (gg (rcount 0 + x)) w) + ∑ x ∈ range (rcount 2), gw (rcount 0 + rcount 1 + x) * (ip (gg (rcount 0 + rcount 1 + x)) w * ip (gg (rcount 0 + rcount 1 + x)) w)) -/ linarith
theorem AG_sy (i j) : AG i j = AG j i := by unfold AG; /-> ⊢ (if j ≤ i then AG0 i j else AG0 j i) = if i ≤ j then AG0 j i else AG0 i j -/ split_ifs <;> first | rfl | omega | rw [show i = j by omega]
include f in
theorem rz {k i j} (hk : k < mg) (hi : i < natm) (hj : j < natm) (h : ¬ ypk k = ypa j) : rv k i * AG j i = 0 := by
  rcases f.2.2.2.2.2.1 j hj i hi with a | a
  --> a : ypa j = ypa i
  · rw [(f.2.2.2.2.2.2.1 k hk i hi).resolve_left (by omega), zero_mul]
  --> a : AG j i = 0
  · rw [a, mul_zero]
include p f in
theorem G0_eq {k l} (hk : k < mg) (hl : l < mg) : G0 k l = ip (gg k) (FC (sv0 l)) - ip (FA (rv k)) (FC (sv0 l)) + 1 / delta * ip (FA (rv k)) (FA (rv l)) := by
  simp only [gg, ip_AC p f, ip_AA p f]
  --> ⊢ G0 k l = ∑ u ∈ range ncore, sv0 l u * ∑ i ∈ range natm, gv k i * AG (3 * ncore + u) i - ∑ u ∈ range ncore, sv0 l u * ∑ i ∈ range natm, rv k i * AG (3 * ncore + u) i + 1 / delta * ∑ j ∈ range natm, rv l j * ∑ i ∈ range natm, rv k i * AG j i
  refine congrArg₂ (· + 1 / delta * ·) (congrArg (ipv k l - ·) (scg fun u hu => congrArg _ ?_)) ?_
  --> u : ℕ;  hu : u < ncore  ⊢ Pc k u = ∑ i ∈ range natm, rv k i * AG (3 * ncore + u) i
  · unfold Pc; split_ifs with h; /-> h : ypk k = ypa (3 * ncore + u)  ⊢ ∑ i ∈ range natm, rv k i * AG (3 * ncore + u) i = ∑ i ∈ range natm, rv k i * AG (3 * ncore + u) i -/ rfl
    --> h : ¬ypk k = ypa (3 * ncore + u)  ⊢ 0 = ∑ i ∈ range natm, rv k i * AG (3 * ncore + u) i
    exact (sum_eq_zero fun i hi => rz f hk (mem_range.1 hi) (by have := f.1.1; unfold natm; omega) h).symm
  --> ⊢ (RR k l + RR l k) / 2 = ∑ j ∈ range natm, rv l j * ∑ i ∈ range natm, rv k i * AG j i
  have e {k j} (hk : k < mg) (hj : j < natm) : Pr k j = 2 * ∑ i ∈ range j, rv k i * AG j i + rv k j * AG j j := by
    unfold Pr; split_ifs with h
    --> h : ypk k = ypa j
    --> ⊢ 2 * ∑ i ∈ range j, rv k i * AG0 j i + rv k j * AG0 j j = 2 * ∑ i ∈ range j, rv k i * AG j i + rv k j * AG j j
    · exact congrArg₂ (2 * · + ·) (scg fun i hi => by rw [AG, if_pos hi.le]) (by simp [AG])
    --> h : ¬ypk k = ypa j  ⊢ 0 = 2 * ∑ i ∈ range j, rv k i * AG j i + rv k j * AG j j
    · rw [rz f hk hj hj h, sum_eq_zero fun i hi => rz f hk ((mem_range.1 hi).trans hj) hj h]; /-> ⊢ 0 = 2 * 0 + 0 -/ simp
  simp only [mul_sum, RR]; rw [tri2, ← sum_add_distrib, sum_div]
  --> ⊢ ∑ i ∈ range natm, (rv l i * Pr k i + rv k i * Pr l i) / 2 = ∑ i ∈ range natm, (∑ j ∈ range i, (rv l i * (rv k j * AG i j) + rv l j * (rv k i * AG j i)) + rv l i * (rv k i * AG i i))
  refine scg fun j hj => ?_
  --> j : ℕ;  hj : j < natm
  --> ⊢ (rv l j * Pr k j + rv k j * Pr l j) / 2 = ∑ j_1 ∈ range j, (rv l j * (rv k j_1 * AG j j_1) + rv l j_1 * (rv k j * AG j_1 j)) + rv l j * (rv k j * AG j j)
  rw [e hk hj, e hl hj, sum_add_distrib, ← mul_sum, scg (f := fun i => rv l i * (rv k j * AG i j)) (g := fun i => rv k j * (rv l i * AG j i)) fun i _ => by rw [AG_sy]; ring, ← mul_sum]; /-> ⊢ (rv l j * (2 * ∑ i ∈ range j, rv k i * AG j i + rv k j * AG j j) + rv k j * (2 * ∑ i ∈ range j, rv l i * AG j i + rv l j * AG j j)) / 2 = rv l j * ∑ i ∈ range j, rv k i * AG j i + rv k j * ∑ i ∈ range j, rv l i * AG j i + rv l j * (rv k j * AG j j) -/ ring
include p f in
theorem goer (r : Rad.Facts) {u} (hu : Trial u) (c : ℕ → ℝ) : 2 * ∑ k ∈ range mg, c k * ip (gg k) u - quad mg G0 c ≤ AF u u := by
  have e (k) {w} (hw : Trial w) : AF (FC (sv0 k)) w = ip (FA (rv k)) w + ip (gg k) w := by
    have a (l) : ip (gg l) (FC (sv0 k)) = ipv l k := ip_AC p f _ _
    rw [AF, ← op_eq f _ _ _ hw, show opv theta delta (sv0 k) = hv k from rfl]
    --> ⊢ ip (FA (hv k)) w + ∑ k_1 ∈ range (goff 3), gw k_1 * (ip (gg k_1) (FC (sv0 k)) * ip (gg k_1) w) = ip (FA (rv k)) w + ip (gg k) w
    simp only [a]; simp only [gg, FA, ip_lc atm_tr hw, rv, add_mul, sub_mul, sum_add_distrib, sum_sub_distrib, sub_add_cancel, sum_mul, mul_sum, mul_assoc]
    --> ⊢ ∑ i ∈ range natm, hv k i * ip (atm i) w + ∑ x ∈ range (goff 3), ∑ i ∈ range natm, gw x * (ipv x k * (gv x i * ip (atm i) w)) = ∑ x ∈ range natm, hv k x * ip (atm x) w + ∑ x ∈ range natm, ∑ x_1 ∈ range (goff 3), gw x_1 * (ipv x_1 k * (gv x_1 x * ip (atm x) w))
    rw [sum_comm]
  have tv (k) := FC_tr (sv0 k); have tr (k) := FA_tr (rv k)
  --> tv : ∀ (k : ℕ), Trial (FC (sv0 k));  tr : ∀ (k : ℕ), Trial (FA (rv k))
  have E {w} (hw : Trial w) : AF (lc mg (fun k => FC (sv0 k)) c) w = ip (lc mg (fun k => FA (rv k)) c) w + ip (lc mg gg c) w := by
    rw [ip_lc tr hw, ip_lc gg_tr hw, ← sum_add_distrib, AF]
    --> ⊢ ∑ c_1 ∈ range 3, theta c_1 * form₁ (vv c_1) (lc mg (fun k => FC (sv0 k)) c) w + delta * ip (lc mg (fun k => FC (sv0 k)) c) w + ∑ k ∈ range (goff 3), gw k * (ip (gg k) (lc mg (fun k => FC (sv0 k)) c) * ip (gg k) w) = ∑ x ∈ range mg, (c x * ip (FA (rv x)) w + c x * ip (gg x) w)
    simp only [← mul_add, ← e _ hw, ip_comm (gg _) (lc _ _ _), ip_lc tv hw, ip_lc tv (gg_tr _)]
    --> ⊢ … + delta * ∑ i ∈ range mg, c i * ip (FC (sv0 i)) w + ∑ x ∈ range (goff 3), gw x * ((∑ i ∈ range mg, c i * ip (FC (sv0 i)) (gg x)) * ip (gg x) w) = ∑ x ∈ range mg, c x * AF (FC (sv0 x)) w
    unfold lc; simp only [form₁_sum (vv_wt _) _ _ (fun k _ => tv k) hw, AF, mul_add, sum_add_distrib, mul_sum, sum_mul, ip_comm (FC _) (gg _)]
    rw [sum_comm, sum_comm (s := range (goff 3))]; simp only [mul_assoc, mul_left_comm (c _)]
  have Q {b d : ℕ → Space → ℝ} (hb : ∀ i, Trial (b i)) (hd : ∀ i, Trial (d i)) : ip (lc mg b c) (lc mg d c) = quad mg (fun i j => ip (b i) (d j)) c := by
    rw [ip_ll hb hd, quad_lin]; /-> ⊢ ∑ j ∈ range mg, c j * ∑ i ∈ range mg, c i * ip (d j) (b i) = ∑ k ∈ range mg, c k * ∑ i ∈ range mg, c i * ip (b i) (d k) -/ simp only [ip_comm (d _)]
  have G : quad mg G0 c = quad mg (fun k l => ip (gg k) (FC (sv0 l)) - ip (FA (rv k)) (FC (sv0 l)) + 1 / delta * ip (FA (rv k)) (FA (rv l))) c :=
    quad_congr' fun k hk l hl => by rw [G0_eq p f hk hl]
  rw [G, quad_add, quad_sub, quad_mul, ← Q gg_tr tv, ← Q tr tv, ← Q tr tr, ← ip_lc gg_tr hu]
  --> ⊢ 2 * ip (lc mg gg c) u - (ip (lc mg gg c) (lc mg (fun i => FC (sv0 i)) c) - ip (lc mg (fun i => FA (rv i)) c) (lc mg (fun i => FC (sv0 i)) c) + 1 / delta * ip (lc mg (fun i => FA (rv i)) c) (lc mg (fun i => FA (rv i)) c)) ≤ AF u u
  have hv := lc_tr (n := mg) tv c; have hr := lc_tr (n := mg) tr c
  --> hv : Trial (lc mg (fun i => FC (sv0 i)) c);  hr : Trial (lc mg (fun i => FA (rv i)) c)
  generalize lc mg (fun k => FC (sv0 k)) c = v at *; generalize lc mg (fun k => FA (rv k)) c = R at *
  --> v : Space → ℝ;  hv : Trial v;  R : Space → ℝ;  hr : Trial R
  --> E : ∀ {w : Space → ℝ}, Trial w → AF v w = ip R w + ip (lc mg gg c) w
  --> ⊢ 2 * ip (lc mg gg c) u - (ip (lc mg gg c) v - ip R v + 1 / delta * ip R R) ≤ AF u u
  have X {Q} (h : IsForm Trial Q) (t : ℝ) {a b : Space → ℝ} (ha : Trial a) (hb : Trial b) : Q (t • a + b) (t • a + b) = t ^ 2 * Q a a + 2 * t * Q a b + Q b b := by
    have k := h.closed t a b ha hb
    --> k : Trial (t • a + b)
    rw [h.linear _ k t a b ha hb, h.symm _ _ k ha, h.symm _ _ k hb, h.linear _ ha t a b ha hb, h.linear _ hb t a b ha hb, h.symm _ _ hb ha]; /-> ⊢ t * (t * Q a a + Q a b) + (t * Q a b + Q b b) = t ^ 2 * Q a a + 2 * t * Q a b + Q b b -/ ring
  have hw := ip_form.closed (-1) v u hv hu
  --> hw : Trial (-1 • v + u)
  have h1 := AF_co p f r hw
  --> h1 : delta * ip (-1 • v + u) (-1 • v + u) ≤ AF (-1 • v + u) (-1 • v + u)
  rw [X AF_form _ hv hu, E hv, E hu] at h1
  --> h1 : … ≤ (-1) ^ 2 * (ip R v + ip (lc mg gg c) v) + 2 * -1 * (ip R u + ip (lc mg gg c) u) + AF u u
  have h2 := (integral_nonneg fun x => mul_self_nonneg _ : 0 ≤ ip _ _).trans_eq (X ip_form (1/delta) hr hw)
  --> h2 : 0 ≤ (1 / delta) ^ 2 * ip R R + 2 * (1 / delta) * ip R (-1 • v + u) + ip (-1 • v + u) (-1 • v + u)
  rw [ip_form.linear _ hr _ _ _ hv hu] at h2
  --> h2 : 0 ≤ (1 / delta) ^ 2 * ip R R + 2 * (1 / delta) * (-1 * ip R v + ip R u) + ip (-1 • v + u) (-1 • v + u)
  have d := f.1.2.1
  --> d : 0 < delta
  have h3 := mul_nonneg d.le h2
  --> h3 : 0 ≤ delta * ((1 / delta) ^ 2 * ip R R + 2 * (1 / delta) * (-1 * ip R v + ip R u) + ip (-1 • v + u) (-1 • v + u))
  rw [show ∀ a b c, delta * ((1/delta)^2 * a + 2 * (1/delta) * b + c) = 1/delta * a + 2 * b + delta * c by intros; field_simp] at h3
  --> h3 : 0 ≤ 1 / delta * ip R R + 2 * (-1 * ip R v + ip R u) + delta * ip (-1 • v + u) (-1 • v + u)
  linarith
end Sos
end
end

-- Module Ker
def Ker.Facts : Prop :=
  ((0 : ℝ) < (Numerics.«kc0»)) ∧
  (∀ «i» : ℕ, «i» < (328000 : ℕ) → (((0 : ℝ) ≤ (Numerics.«kmesh» «i»)) ∧ ((1 : ℝ) ≤ (((Real.exp (Numerics.«knu» * ((Numerics.«kmesh» «i») ^ (2 : ℕ)))) * (Numerics.«KB» (Numerics.«kmesh» «i»))) * (((1 : ℝ) / (Numerics.«kmesh» («i» + (1 : ℕ)))) … (the rest restates the numerics in Lean)
section
noncomputable section
namespace Sos
open QM Finset Numerics Real
theorem KB_mono {a b : ℝ} (ha : 0 ≤ a) (h : a ≤ b) : KB a ≤ KB b := by
  simp only [KB, neg_mul]; /-> ⊢ kc0 + ∑ x ∈ range 12, |kc x| * (1 - rexp (-(|kt x| * a ^ 2))) ≤ kc0 + ∑ x ∈ range 12, |kc x| * (1 - rexp (-(|kt x| * b ^ 2))) -/ gcongr
theorem KB_ge {a : ℝ} (ha : 0 ≤ a) : kc0 ≤ KB a := le_trans (by simp [KB]) (KB_mono le_rfl ha)
theorem kcut_mono (c) {a b : ℝ} (ha : 0 ≤ a) (h : a ≤ b) : kcut c a ≤ kcut c b := by
  unfold kcut; gcongr; /-> ⊢ 0 ≤ rexp (3e-2 * a ^ 2) - 1 -/ exact sub_nonneg.2 (one_le_exp (by positivity))
theorem kcut_pos (c) {a : ℝ} (ha : 0 ≤ a) : 0 < kcut c a := lt_of_lt_of_le (by norm_num [kcut]) (kcut_mono c le_rfl ha)
theorem soft_sub (a b r : ℝ) : softCoulomb b r - softCoulomb a r = 2 / √π * ∫ t in a..b, exp (-t ^ 2 * r ^ 2) := by
  rw [softCoulomb, softCoulomb, ← mul_sub, intervalIntegral.integral_interval_sub_left] <;> exact Continuous.intervalIntegrable (by fun_prop) _ _
theorem w_anti (μ : ℝ) {a b : ℝ} (ha : 0 < a) (h : a ≤ b) : 1 / b - softCoulomb μ b ≤ 1 / a - softCoulomb μ a := by
  refine le_of_tendsto_of_tendsto ((tendsto_softCoulomb (ha.trans_le h)).sub_const _) ((tendsto_softCoulomb ha).sub_const _) ?_
  --> ⊢ (fun x => softCoulomb x b - softCoulomb μ b) ≤ᶠ[Filter.atTop] fun x => softCoulomb x a - softCoulomb μ a
  filter_upwards [Filter.eventually_ge_atTop μ] with ν hν
  --> ν : ℝ;  hν : μ ≤ ν  ⊢ softCoulomb ν b - softCoulomb μ b ≤ softCoulomb ν a - softCoulomb μ a
  simp only [soft_sub]
  --> ⊢ 2 / √π * ∫ (t : ℝ) in μ..ν, rexp (-t ^ 2 * b ^ 2) ≤ 2 / √π * ∫ (t : ℝ) in μ..ν, rexp (-t ^ 2 * a ^ 2)
  refine mul_le_mul_of_nonneg_left (intervalIntegral.integral_mono_on hν (Continuous.intervalIntegrable (by fun_prop) _ _) (Continuous.intervalIntegrable (by fun_prop) _ _) fun t _ => ?_) (by positivity)
  --> t : ℝ;  x✝ : t ∈ Set.Icc μ ν  ⊢ rexp (-t ^ 2 * b ^ 2) ≤ rexp (-t ^ 2 * a ^ 2)
  simp only [neg_mul]; /-> ⊢ rexp (-(t ^ 2 * b ^ 2)) ≤ rexp (-(t ^ 2 * a ^ 2)) -/ gcongr
theorem U0_ge (f : Ker.Facts) {r : ℝ} (hr : 0 < r) : 1 ≤ exp (knu * r ^ 2) * KB r * (1 / r - softCoulomb 0.375 r) := by
  obtain ⟨f0, f1, ⟨f2, f3⟩, -⟩ := f
  --> f0 : 0 < kc0
  --> f1 : ∀ i < 328000, 0 ≤ kmesh i ∧ 1 ≤ rexp (knu * kmesh i ^ 2) * KB (kmesh i) * (1 / kmesh (i + 1) - erf (0.375 * kmesh (i + 1)) / kmesh (i + 1))
  --> f2 : 0 ≤ kmesh 328000
  --> f3 : 1 ≤ KB (kmesh 328000) * (2 / √π * 3e-3) * rexp ((knu - 0.378 ^ 2) * kmesh 328000 ^ 2)
  have w0 {r} (hr : 0 < r) := sub_nonneg.2 (softCoulomb_le 0.375 hr)
  --> w0 : ∀ {r : ℝ}, 0 < r → 0 ≤ 1 / r - softCoulomb 0.375 r
  have k0 {r} (hr : 0 ≤ r) := f0.le.trans (KB_ge hr)
  --> k0 : ∀ {r : ℝ}, 0 ≤ r → 0 ≤ KB r
  have k1 := k0 hr.le
  --> k1 : 0 ≤ KB r
  rcases le_total r (kmesh 328000) with h | h
  --> h : r ≤ kmesh 328000
  · obtain ⟨i, hi, a, b⟩ := exists_mesh_cell kmesh (m := 328000) (x := r) (by norm_num) ⟨by simpa [kmesh] using hr.le, h⟩
    --> i : ℕ;  hi : i < 328000;  a : kmesh i ≤ r;  b : r ≤ kmesh (i + 1)
    obtain ⟨c, d⟩ := f1 i hi
    --> c : 0 ≤ kmesh i
    --> d : 1 ≤ rexp (knu * kmesh i ^ 2) * KB (kmesh i) * (1 / kmesh (i + 1) - erf (0.375 * kmesh (i + 1)) / kmesh (i + 1))
    rw [← softCoulomb_eq_erf _ (hr.trans_le b).ne'] at d
    --> d : 1 ≤ rexp (knu * kmesh i ^ 2) * KB (kmesh i) * (1 / kmesh (i + 1) - softCoulomb 0.375 (kmesh (i + 1)))
    refine d.trans (mul_le_mul (mul_le_mul ?_ (KB_mono c a) (k0 c) (by positivity)) (w_anti _ hr b) (w0 (hr.trans_le b)) (by positivity))
    --> ⊢ rexp (knu * kmesh i ^ 2) ≤ rexp (knu * r ^ 2)
    unfold knu; /-> ⊢ rexp (0.3828125 ^ 2 * kmesh i ^ 2) ≤ rexp (0.3828125 ^ 2 * r ^ 2) -/ gcongr
  --> h : kmesh 328000 ≤ r
  · have a := intervalIntegral.integral_mono_on (μ := volume) (a := 0.375) (b := 0.378) (f := fun _ => exp (-(0.378 ^ 2 * r ^ 2))) (g := fun t => exp (-t ^ 2 * r ^ 2)) (by norm_num) (by simp)
      (Continuous.intervalIntegrable (by fun_prop) _ _) fun t ⟨h1, h2⟩ => by simp only [neg_mul]; /-> t : ℝ;  x✝ : t ∈ Set.Icc 0.375 0.378;  h1 : 0.375 ≤ t;  h2 : t ≤ 0.378  ⊢ rexp (-(0.378 ^ 2 * r ^ 2)) ≤ rexp (-(t ^ 2 * r ^ 2)) -/ gcongr
    --> a : ∫ (u : ℝ) in 0.375..0.378, rexp (-(0.378 ^ 2 * r ^ 2)) ≤ ∫ (u : ℝ) in 0.375..0.378, rexp (-u ^ 2 * r ^ 2)
    grw [← softCoulomb_le 0.378 hr, soft_sub, ← a]
    --> ⊢ 1 ≤ rexp (knu * r ^ 2) * KB r * (2 / √π * ∫ (u : ℝ) in 0.375..0.378, rexp (-(0.378 ^ 2 * r ^ 2)))
    refine f3.trans ?_
    --> ⊢ KB (kmesh 328000) * (2 / √π * 3e-3) * rexp ((knu - 0.378 ^ 2) * kmesh 328000 ^ 2) ≤ …
    have x : exp ((knu - 0.378 ^ 2) * kmesh 328000 ^ 2) ≤ exp (knu * r ^ 2) / exp (0.378 ^ 2 * r ^ 2) := by
      rw [← exp_sub, ← sub_mul]; /-> ⊢ rexp ((knu - 0.378 ^ 2) * kmesh 328000 ^ 2) ≤ rexp ((knu - 0.378 ^ 2) * r ^ 2) -/ exact exp_le_exp.2 (mul_le_mul_of_nonneg_left (pow_le_pow_left₀ f2 h 2) (by norm_num [knu]))
    grw [KB_mono f2 h, x]
    --> ⊢ KB r * (2 / √π * 3e-3) * (rexp (knu * r ^ 2) / rexp (0.378 ^ 2 * r ^ 2)) ≤ …
    rw [intervalIntegral.integral_const, exp_neg, smul_eq_mul]; apply le_of_eq; field_simp; /-> ⊢ KB r * 3e-3 = KB r * (0.378 - 0.375) -/ ring
def UU (c : ℕ) (y : Config 2) : ℝ := exp (knu * ‖y 0 - y 1‖ ^ 2) * KB ‖y 0 - y 1‖ * (1 + kcut c ‖y 0 - RN c + (y 1 - RN c)‖)
theorem UU_ge (f : Ker.Facts) (c y) : kc0 ≤ UU c y := by
  have a := KB_ge (norm_nonneg (y 0 - y 1))
  --> a : kc0 ≤ KB ‖y 0 - y 1‖
  have b := f.1.le.trans a
  --> b : 0 ≤ KB ‖y 0 - y 1‖
  exact a.trans ((le_mul_of_one_le_left b (one_le_exp (by unfold knu; positivity))).trans (le_mul_of_one_le_right (by positivity) (by simpa using (kcut_pos c (norm_nonneg _)).le)))
def WW (c : ℕ) (y : Config 2) := (UU c y)⁻¹
theorem WW_pos (f : Ker.Facts) (c y) : 0 < WW c y := inv_pos.2 (f.1.trans_le (UU_ge f c y))
theorem WW_slow (f : Ker.Facts) (c) : Slow (WW c) := .of_bounded (Continuous.measurable (by unfold UU KB kcut; fun_prop) : Measurable (UU c)).inv kc0⁻¹
  fun y => by rw [abs_of_pos (WW_pos f c y)]; /-> ⊢ WW c y ≤ kc0⁻¹ -/ exact inv_anti₀ f.1 (UU_ge f c y)
theorem UU_eq (c y) : UU c y = ∑ t ∈ range 52, KC c t * (exp (-KT t * ‖y 0 - y 1‖ ^ 2) * exp (-KS t * ‖y 0 - RN c + (y 1 - RN c)‖ ^ 2)) := by
  unfold UU; generalize ‖y 0 - y 1‖ = r; generalize ‖y 0 - RN c + (y 1 - RN c)‖ = s
  --> r s : ℝ
  --> ⊢ rexp (knu * r ^ 2) * KB r * (1 + kcut c s) = ∑ t ∈ range 52, KC c t * (rexp (-KT t * r ^ 2) * rexp (-KS t * s ^ 2))
  refine Eq.trans ?_ (sum_range_div_mod 13 4 fun j k => kw j * kv c k * (exp (-kx j * r ^ 2) * exp (-(-0.03 * (k:ℝ)) * s ^ 2))).symm
  --> ⊢ … = ∑ i ∈ range 13, ∑ j ∈ range 4, kw i * kv c j * (rexp (-kx i * r ^ 2) * rexp (-(-3e-2 * ↑j) * s ^ 2))
  rw [scg fun j _ => scg fun k _ => mul_mul_mul_comm (kw j) (kv c k) _ _, ← sum_mul_sum]
  --> ⊢ … = (∑ i ∈ range 13, kw i * rexp (-kx i * r ^ 2)) * ∑ j ∈ range 4, kv c j * rexp (-(-3e-2 * ↑j) * s ^ 2)
  refine congrArg₂ _ ?_ ?_
  --> ⊢ rexp (knu * r ^ 2) * KB r = ∑ i ∈ range 13, kw i * rexp (-kx i * r ^ 2)
  · simp only [kx, neg_sub, sub_mul, exp_sub, KB, neg_mul, exp_neg]
    --> ⊢ rexp (knu * r ^ 2) * (kc0 + ∑ x ∈ range 12, |kc x| * (1 - (rexp (|kt x| * r ^ 2))⁻¹)) = ∑ x ∈ range 13, kw x * (rexp (knu * r ^ 2) / rexp ((if x < 12 then |kt x| else 0) * r ^ 2))
    simp [sum_range_succ, kw]; ring
  --> ⊢ 1 + kcut c s = ∑ j ∈ range 4, kv c j * rexp (-(-3e-2 * ↑j) * s ^ 2)
  · have (k : ℕ) : exp (-(-0.03 * (k:ℝ)) * s ^ 2) = exp (0.03 * s ^ 2) ^ k := by rw [← exp_nat_mul]; congr 1; /-> ⊢ -(-3e-2 * ↑k) * s ^ 2 = ↑k * (3e-2 * s ^ 2) -/ ring
    simp only [this, kcut]; generalize exp _ = e; simp [sum_range_succ, kv]; /-> e : ℝ  ⊢ 1 + (3e-5 + |kf c| * (e - 1) ^ 3) = 1.00003 - |kf c| + 3 * |kf c| * e + -(3 * |kf c| * e ^ 2) + |kf c| * e ^ 3 -/ ring
theorem WW_le (f : Ker.Facts) {x y : Space} (h : x ≠ y) : WW 0 ![x,y] + WW 1 ![x,y] ≤ 1 / ‖x - y‖ - softCoulomb 0.375 ‖x - y‖ := by
  have u := U0_ge f (norm_sub_pos_iff.2 h)
  --> u : 1 ≤ rexp (knu * ‖x - y‖ ^ 2) * KB ‖x - y‖ * (1 / ‖x - y‖ - softCoulomb 0.375 ‖x - y‖)
  obtain ⟨f0, -, -, f1, f2, -⟩ := f
  --> f0 : 0 < kc0;  f1 : ∀ i < 15020, 1 ≤ kcut 0 (↑i / 1000) * kcut 1 (↑(15019 - i) / 1000)
  --> f2 : 7.51 ≤ √(dist2 0 1)
  have t := norm_sub_le (x - RN 1 + (y - RN 1)) (x - RN 0 + (y - RN 0))
  --> t : ‖x - RN 1 + (y - RN 1) - (x - RN 0 + (y - RN 0))‖ ≤ ‖x - RN 1 + (y - RN 1)‖ + ‖x - RN 0 + (y - RN 0)‖
  rw [show x - RN 1 + (y - RN 1) - (x - RN 0 + (y - RN 0)) = (2:ℝ) • (RN 0 - RN 1) by module, norm_smul, RN_dist, Real.norm_two] at t
  --> t : 2 * √(dist2 0 1) ≤ ‖x - RN 1 + (y - RN 1)‖ + ‖x - RN 0 + (y - RN 0)‖
  simp only [WW, UU, Matrix.cons_val_zero, Matrix.cons_val_one]
  --> ⊢ (rexp (knu * ‖x - y‖ ^ 2) * KB ‖x - y‖ * (1 + kcut 0 ‖x - RN 0 + (y - RN 0)‖))⁻¹ + (rexp (knu * ‖x - y‖ ^ 2) * KB ‖x - y‖ * (1 + kcut 1 ‖x - RN 1 + (y - RN 1)‖))⁻¹ ≤ …
  have ha := norm_nonneg (x - RN 0 + (y - RN 0)); have hb := norm_nonneg (x - RN 1 + (y - RN 1))
  --> ha : 0 ≤ ‖x - RN 0 + (y - RN 0)‖;  hb : 0 ≤ ‖x - RN 1 + (y - RN 1)‖
  generalize ‖x - RN 0 + (y - RN 0)‖ = a at *; generalize ‖x - RN 1 + (y - RN 1)‖ = b at *
  --> a : ℝ;  ha : 0 ≤ a;  b : ℝ;  hb : 0 ≤ b;  t : 2 * √(dist2 0 1) ≤ b + a
  --> ⊢ (… * (1 + kcut 0 a))⁻¹ + (… * (1 + kcut 1 b))⁻¹ ≤ …
  have pa := kcut_pos 0 ha; have pb := kcut_pos 1 hb
  --> pa : 0 < kcut 0 a;  pb : 0 < kcut 1 b
  have k : 1 ≤ kcut 0 a * kcut 1 b := by
    obtain ⟨i, hi, h1, h2⟩ := exists_mesh_cell (fun i => (i:ℝ) / 1000) (m := 15020) (x := min a 15.02) (by norm_num) ⟨by norm_num [ha], by norm_num⟩
    --> i : ℕ;  hi : i < 15020;  h1 : ↑i / 1000 ≤ min a 15.02;  h2 : min a 15.02 ≤ ↑(i + 1) / 1000
    refine (f1 i hi).trans (mul_le_mul (kcut_mono _ (by positivity) (h1.trans (min_le_left ..))) (kcut_mono _ (by positivity) ?_) (kcut_pos _ (by positivity)).le pa.le)
    --> ⊢ ↑(15019 - i) / 1000 ≤ b
    rw [Nat.cast_sub (by omega)]; push_cast at h2 ⊢
    --> h2 : min a 15.02 ≤ (↑i + 1) / 1000  ⊢ (15019 - ↑i) / 1000 ≤ b
    rcases min_le_iff.1 h2 with h | h <;> linarith
  have p := mul_pos (exp_pos (knu * ‖x - y‖ ^ 2)) (f0.trans_le (KB_ge (norm_nonneg (x - y))))
  --> p : 0 < rexp (knu * ‖x - y‖ ^ 2) * KB ‖x - y‖
  refine le_trans ?_ ((div_le_iff₀' p).2 u)
  --> ⊢ … ≤ 1 / (rexp (knu * ‖x - y‖ ^ 2) * KB ‖x - y‖)
  generalize exp _ * KB _ = U at *
  --> U : ℝ;  u : 1 ≤ U * (1 / ‖x - y‖ - softCoulomb 0.375 ‖x - y‖);  p : 0 < U
  --> ⊢ (U * (1 + kcut 0 a))⁻¹ + (U * (1 + kcut 1 b))⁻¹ ≤ 1 / U
  field_simp; /-> ⊢ 1 + kcut 1 b + (1 + kcut 0 a) ≤ (1 + kcut 0 a) * (1 + kcut 1 b) -/ nlinarith
end Sos
end
end

-- Module A_Frag
def A_Frag.Facts : Prop :=
  (((Numerics.«goff» (3 : ℕ)) ≤ (Numerics.«A_o»)) ∧ ((((Numerics.«A_o») + (Numerics.«A_M»)) ≤ (Numerics.«mg»)) ∧ ((Numerics.«A_Mb») ≤ (Numerics.«A_M»)))) ∧
  (Numerics.psd ((2 : ℕ) * (Numerics.«A_M»)) fun «p» «q» : ℕ => (((Nat.cast (if («p» = «q») then (1 : ℕ) else (0 : … (the rest restates the numerics in Lean)
section
noncomputable section
namespace Sos
open QM Finset Numerics Real
theorem A_Z_pk (t) : PK (A_Z t) := by
  have k : PosKernel A_Zg := ((rowPK A_st A_rk fun g k => A_L (A_ro g + k)).const_mul (sq_nonneg A_Ls)).congr fun g h => by
    --> g h : ℕ
    --> ⊢ (A_Ls ^ 2 * if A_st g = A_st h then ∑ k ∈ range (A_rk (A_st g)), A_L (A_ro g + k) * A_L (A_ro h + k) else 0) = A_Zg g h
    have a : A_st g ≤ g := min_le_left ..
    have b : A_st h ≤ h := min_le_left ..
    unfold A_Zg; split_ifs with e l
    --> e : A_st g = A_st h;  l : h ≤ g
    --> ⊢ A_Ls ^ 2 * ∑ k ∈ range (A_rk (A_st g)), A_L (A_ro g + k) * A_L (A_ro h + k) = A_Zt g (h - A_st g)
    · rw [A_Zt, Nat.add_sub_cancel' (by omega), if_pos l]
    --> e : A_st g = A_st h;  l : ¬h ≤ g
    --> ⊢ A_Ls ^ 2 * ∑ k ∈ range (A_rk (A_st g)), A_L (A_ro g + k) * A_L (A_ro h + k) = A_Zt h (g - A_st h)
    · rw [A_Zt, Nat.add_sub_cancel' (by omega), if_pos (by omega), e]; /-> ⊢ A_Ls ^ 2 * ∑ k ∈ range (A_rk (A_st h)), A_L (A_ro g + k) * A_L (A_ro h + k) = A_Ls ^ 2 * ∑ k ∈ range (A_rk (A_st h)), A_L (A_ro h + k) * A_L (A_ro g + k) -/ simp only [mul_comm]
    --> e : ¬A_st g = A_st h  ⊢ A_Ls ^ 2 * 0 = 0
    · simp
  refine ((blockPK fun a : ℕ × ℕ => A_c4 a.1 a.2).mul (combPK k (fun a => A_nt t a.1 a.2) (fun a => A_co t a.1 a.2) fun a => A_rw t a.1 a.2)).congr fun a b => ?_
  --> a b : ℕ × ℕ
  --> ⊢ (if A_c4 a.1 a.2 = A_c4 b.1 b.2 then 1 else 0) * ∑ a_1 ∈ range (A_nt t a.1 a.2), A_co t a.1 a.2 a_1 * ∑ b_1 ∈ range (A_nt t b.1 b.2), A_co t b.1 b.2 b_1 * A_Zg (A_rw t a.1 a.2 a_1) (A_rw t b.1 b.2 b_1) = A_Z t a.1 a.2 b.1 b.2
  simp only [A_Z, boole_mul]
theorem A_c4s (p q) : A_c4 p q = A_c4 q p := by unfold A_c4; /-> ⊢ (A_par p 0 + A_par q 0) % 2 + 2 * ((A_par p 1 + A_par q 1) % 2) = (A_par q 0 + A_par p 0) % 2 + 2 * ((A_par q 1 + A_par p 1) % 2) -/ omega
theorem A_c8s (p q) : A_c8 p q = A_c8 q p := by unfold A_c8 A_c4; /-> ⊢ (A_par p 0 + A_par q 0) % 2 + 2 * ((A_par p 1 + A_par q 1) % 2) + 4 * ((A_par p 2 + A_par q 2) % 2) = (A_par q 0 + A_par p 0) % 2 + 2 * ((A_par q 1 + A_par p 1) % 2) + 4 * ((A_par q 2 + A_par p 2) % 2) -/ omega
theorem A_c4x (p q r s) : A_c4 p r = A_c4 q s → A_c4 p q = A_c4 r s := by unfold A_c4; /-> ⊢ (A_par p 0 + A_par r 0) % 2 + 2 * ((A_par p 1 + A_par r 1) % 2) = (A_par q 0 + A_par s 0) % 2 + 2 * ((A_par q 1 + A_par s 1) % 2) → (A_par p 0 + A_par q 0) % 2 + 2 * ((A_par p 1 + A_par q 1) % 2) = (A_par r 0 + A_par s 0) % 2 + 2 * ((A_par r 1 + A_par s 1) % 2) -/ omega
theorem A_Yg : Good A_c4 A_Ys := by
  refine ⟨fun p q r s => by unfold A_Ys; ring, fun p q r s h => ?_⟩
  --> p q r s : ℕ;  h : A_c4 p q ≠ A_c4 r s  ⊢ A_Ys p q r s = 0
  have k {p q r s} (h : A_c4 p q ≠ A_c4 r s) : A_Y2 p q r s = 0 := by
    have a : A_c4 p r ≠ A_c4 s q := fun e => h (A_c4x _ _ _ _ (e.trans (A_c4s ..)))
    have b : A_c4 p s ≠ A_c4 r q := fun e => h ((A_c4x _ _ _ _ (e.trans (A_c4s ..))).trans (A_c4s ..))
    have c : ¬ (p = r ∧ q = s) := by rintro ⟨rfl, rfl⟩; /-> h✝ : A_c4 p✝ q✝ ≠ A_c4 r s;  h : A_c4 p q ≠ A_c4 p q;  a : A_c4 p p ≠ A_c4 q q;  b : A_c4 p q ≠ A_c4 p q  ⊢ False -/ exact h rfl
    simp [A_Y2, A_Z, a, b, c, h]
  rw [A_Ys, k h, k (by rwa [A_c4s q, A_c4s s])]; /-> ⊢ 1 / 2 * (0 + 0) = 0 -/ simp
theorem A_Ug : Good A_c4 A_U := by
  refine ⟨fun p q r s => ?_, fun p q r s h => if_neg fun e => h (A_c4x _ _ _ _ (by have := e.1; unfold A_c8 A_c4 at this; unfold A_c4; omega))⟩
  --> p q r s : ℕ  ⊢ A_U q p s r = A_U p q r s
  unfold A_U; rw [max_comm, min_comm]; /-> ⊢ (if A_c8 q s = A_c8 p r ∧ q < A_Mb ∧ p < A_Mb ∧ s < A_Mb ∧ r < A_Mb then A_Uc (A_c8 q s) (max (A_ploc p r) (A_ploc q s)) (min (A_ploc p r) (A_ploc q s)) else 0) = if A_c8 p r = A_c8 q s ∧ p < A_Mb ∧ q < A_Mb ∧ r < A_Mb ∧ s < A_Mb then A_Uc (A_c8 p r) (max (A_ploc p r) (A_ploc q s)) (min (A_ploc p r) (A_ploc q s)) else 0 -/ split_ifs with a b <;> first | omega | rfl | rw [a.1]
theorem A_Ig : Good A_c4 A_I := by
  refine ⟨fun p q r s => by unfold A_I; grind, fun p q r s h => ?_⟩
  --> p q r s : ℕ;  h : A_c4 p q ≠ A_c4 r s  ⊢ A_I p q r s = 0
  rw [A_I, if_neg, Nat.cast_zero]; rintro ⟨rfl, rfl, -⟩; /-> h : A_c4 p q ≠ A_c4 p q  ⊢ False -/ exact h rfl
variable (o : One.Facts) (f : A_Frag.Facts)
include f in
theorem A_Us (p q r s) : A_U p q r s = A_U r s p q := by
  have h := f.2.2.2.2.2.1
  --> h : ∀ p < A_Mb, ∀ q < A_Mb, A_ploc p q = A_ploc q p ∧ A_ploc p q < A_npr (A_c8 p q) ∧ (p < q ∨ A_pa (A_c8 p q) (A_ploc p q) = p ∧ A_pb (A_c8 p q) (A_ploc p q) = q)
  unfold A_U; rw [A_c8s r p, A_c8s s q]; /-> ⊢ (if A_c8 p r = A_c8 q s ∧ p < A_Mb ∧ q < A_Mb ∧ r < A_Mb ∧ s < A_Mb then A_Uc (A_c8 p r) (max (A_ploc p r) (A_ploc q s)) (min (A_ploc p r) (A_ploc q s)) else 0) = if A_c8 p r = A_c8 q s ∧ r < A_Mb ∧ s < A_Mb ∧ p < A_Mb ∧ q < A_Mb then A_Uc (A_c8 p r) (max (A_ploc r p) (A_ploc s q)) (min (A_ploc r p) (A_ploc s q)) else 0 -/ split_ifs with a b <;> first | omega | rfl | rw [(h p a.2.1 r a.2.2.2.1).1, (h q a.2.2.1 s a.2.2.2.2).1]
def A_ph (p : ℕ) := ph (A_o + p)
@[fun_prop] theorem A_ph_tr (p) : Trial (A_ph p) := ph_tr _
include o f in
theorem A_Uint {p q r s} (hp : p < A_Mb) (hq : q < A_Mb) (hr : r < A_Mb) (hs : s < A_Mb) :
    HI (fun y : Config 2 => UU 0 y * (A_ph p (y 0) * A_ph r (y 0) * (A_ph q (y 1) * A_ph s (y 1)))) (A_U p q r s) := by
  obtain ⟨⟨-, f1, f2⟩, -, f3, f4, f5, f6, -⟩ := f
  --> f1 : A_o + A_M ≤ mg;  f2 : A_Mb ≤ A_M
  --> f3 : ∀ i < A_ni, ∀ j < A_ni, ∀ t < 52, 0 < A_ie j + KT t + KS t ∧ 0 < A_ie i + KT t + KS t - (KT t - KS t) * ((KT t - KS t) / (A_ie j + KT t + KS t))
  --> f4 : ∀ p < A_Mb, ∀ e < gn (A_o + p), O_sc (O_sh (gix (A_o + p) e)) = 0 ∧ ∀ k < 3, O_pl (gix (A_o + p) e) k % 2 = A_par p k
  --> f5 : ∀ p < A_Mb, ∀ q < A_Mb, ∀ e < gn (A_o + p), ∀ f < gn (A_o + q), A_dd p e q f < A_nd (A_c8 p q) ∧ ∀ k < 3, A_it (A_c8 p q) (A_dd p e q f) k < A_ni ∧ A_ie (A_it (A_c8 p q) (A_dd p e q f) k) = O_ex (O_sh (gix (A_o + p) e)) + O_ex (O_sh (gix (A_o + q) f)) ∧ A_iw (A_it (A_c8 p q) (A_dd p e q f) k) = O_pl (gix (A_o + p) e) k + O_pl (gix (A_o + q) f) k
  --> f6 : ∀ p < A_Mb, ∀ q < A_Mb, A_ploc p q = A_ploc q p ∧ A_ploc p q < A_npr (A_c8 p q) ∧ (p < q ∨ A_pa (A_c8 p q) (A_ploc p q) = p ∧ A_pb (A_c8 p q) (A_ploc p q) = q)
  wlog h0 : A_ploc q s ≤ A_ploc p r generalizing p q r s
  --> this : ∀ {p q r s : ℕ}, p < A_Mb → q < A_Mb → r < A_Mb → s < A_Mb → A_ploc q s ≤ A_ploc p r → HI (fun y => UU 0 y * (A_ph p (y 0) * A_ph r (y 0) * (A_ph q (y 1) * A_ph s (y 1)))) (A_U p q r s)
  --> h0 : ¬A_ploc q s ≤ A_ploc p r
  · refine ((this hq hp hs hr (by omega)).comp (T := fun y : Config 2 => ![y 1, y 0]) (by
      --> ⊢ MeasurePreserving (fun y => ![y 1, y 0]) volume volume
      convert ((volume_preserving_finTwoArrow Space).symm.comp Measure.measurePreserving_swap).comp (volume_preserving_finTwoArrow Space) using 1; rfl)).cg (fun y => ?_) (A_Ug.1 ..)
    --> y : Config 2
    --> ⊢ UU 0 ![y 1, y 0] * (A_ph q (![y 1, y 0] 0) * A_ph s (![y 1, y 0] 0) * (A_ph p (![y 1, y 0] 1) * A_ph r (![y 1, y 0] 1))) = …
    simp only [UU, Matrix.cons_val_zero, Matrix.cons_val_one, norm_sub_rev (y 1) (y 0), add_comm (y 1 - _)]; /-> ⊢ rexp (knu * ‖y 0 - y 1‖ ^ 2) * KB ‖y 0 - y 1‖ * (1 + kcut 0 ‖y 0 - RN 0 + (y 1 - RN 0)‖) * (A_ph q (y 1) * A_ph s (y 1) * (A_ph p (y 0) * A_ph r (y 0))) = rexp (knu * ‖y 0 - y 1‖ ^ 2) * KB ‖y 0 - y 1‖ * (1 + kcut 0 ‖y 0 - RN 0 + (y 1 - RN 0)‖) * … -/ ring
  --> h0 : A_ploc q s ≤ A_ploc p r
  wlog h1 : r ≤ p generalizing p r
  --> this : ∀ {p r : ℕ}, p < A_Mb → r < A_Mb → A_ploc q s ≤ A_ploc p r → r ≤ p → HI (fun y => UU 0 y * (A_ph p (y 0) * A_ph r (y 0) * (A_ph q (y 1) * A_ph s (y 1)))) (A_U p q r s)
  --> h1 : ¬r ≤ p
  · have e := (f6 r hr p hp).1
    --> e : A_ploc r p = A_ploc p r
    exact (this hr hp (by omega) (by omega)).cg (fun y => by ring) (by simp only [A_U, hp, hr, e, A_c8s r p])
  --> h1 : r ≤ p
  wlog h2 : s ≤ q generalizing q s
  --> this : ∀ {q s : ℕ}, q < A_Mb → s < A_Mb → A_ploc q s ≤ A_ploc p r → s ≤ q → HI (fun y => UU 0 y * (A_ph p (y 0) * A_ph r (y 0) * (A_ph q (y 1) * A_ph s (y 1)))) (A_U p q r s)
  --> h2 : ¬s ≤ q
  · have e := (f6 s hs q hq).1
    --> e : A_ploc s q = A_ploc q s
    exact (this hs hq (by omega) (by omega)).cg (fun y => by ring) (by simp only [A_U, hq, hs, e, A_c8s s q])
  --> h2 : s ≤ q
  have k (a) (ha : a < gn (A_o + p)) (b) (hb : b < gn (A_o + r)) (c) (hc : c < gn (A_o + q)) (d) (hd : d < gn (A_o + s)) :
      HI (fun y : Config 2 => UU 0 y * (O_b (gix (A_o + p) a) (y 0) * O_b (gix (A_o + r) b) (y 0) * (O_b (gix (A_o + q) c) (y 1) * O_b (gix (A_o + s) d) (y 1))))
        (if A_c8 p r = A_c8 q s then A_J (A_c8 p r) (A_dd p a r b) (A_dd q c s d) else 0) := by
    obtain ⟨a1, a2⟩ := f4 p hp a ha; obtain ⟨b1, b2⟩ := f4 r hr b hb; obtain ⟨c1, c2⟩ := f4 q hq c hc; obtain ⟨d1, d2⟩ := f4 s hs d hd
    --> a1 : O_sc (O_sh (gix (A_o + p) a)) = 0;  a2 : ∀ k < 3, O_pl (gix (A_o + p) a) k % 2 = A_par p k
    --> b1 : O_sc (O_sh (gix (A_o + r) b)) = 0;  b2 : ∀ k < 3, O_pl (gix (A_o + r) b) k % 2 = A_par r k
    --> c1 : O_sc (O_sh (gix (A_o + q) c)) = 0;  c2 : ∀ k < 3, O_pl (gix (A_o + q) c) k % 2 = A_par q k
    --> d1 : O_sc (O_sh (gix (A_o + s) d)) = 0;  d2 : ∀ k < 3, O_pl (gix (A_o + s) d) k % 2 = A_par s k
    obtain ⟨u1, u2⟩ := f5 p hp r hr a ha b hb; obtain ⟨v1, v2⟩ := f5 q hq s hs c hc d hd
    --> u1 : A_dd p a r b < A_nd (A_c8 p r)
    --> u2 : ∀ k < 3, A_it (A_c8 p r) (A_dd p a r b) k < A_ni ∧ A_ie (A_it (A_c8 p r) (A_dd p a r b) k) = O_ex (O_sh (gix (A_o + p) a)) + O_ex (O_sh (gix (A_o + r) b)) ∧ A_iw (A_it (A_c8 p r) (A_dd p a r b) k) = O_pl (gix (A_o + p) a) k + O_pl (gix (A_o + r) b) k
    --> v1 : A_dd q c s d < A_nd (A_c8 q s)
    --> v2 : ∀ k < 3, A_it (A_c8 q s) (A_dd q c s d) k < A_ni ∧ A_ie (A_it (A_c8 q s) (A_dd q c s d) k) = O_ex (O_sh (gix (A_o + q) c)) + O_ex (O_sh (gix (A_o + s) d)) ∧ A_iw (A_it (A_c8 q s) (A_dd q c s d) k) = O_pl (gix (A_o + q) c) k + O_pl (gix (A_o + s) d) k
    have z := f3 _ (u2 0 (by simp)).1 _ (v2 0 (by simp)).1
    --> z : ∀ t < 52, 0 < A_ie (A_it (A_c8 q s) (A_dd q c s d) 0) + KT t + KS t ∧ 0 < A_ie (A_it (A_c8 p r) (A_dd p a r b) 0) + KT t + KS t - (KT t - KS t) * ((KT t - KS t) / (A_ie (A_it (A_c8 q s) (A_dd q c s d) 0) + KT t + KS t))
    rw [(u2 0 (by simp)).2.1, (v2 0 (by simp)).2.1] at z
    --> z : ∀ t < 52, 0 < O_ex (O_sh (gix (A_o + q) c)) + O_ex (O_sh (gix (A_o + s) d)) + KT t + KS t ∧ 0 < O_ex (O_sh (gix (A_o + p) a)) + O_ex (O_sh (gix (A_o + r) b)) + KT t + KS t - (KT t - KS t) * ((KT t - KS t) / (O_ex (O_sh (gix (A_o + q) c)) + O_ex (O_sh (gix (A_o + s) d)) + KT t + KS t))
    simp only [O_b, a1, b1, c1, d1, gto_same, UU_eq, sum_mul, mul_assoc (KC _ _)]
    --> ⊢ HI (fun y => ∑ x ∈ range 52, KC 0 x * (rexp (-KT x * ‖y 0 - y 1‖ ^ 2) * rexp (-KS x * ‖y 0 - RN 0 + (y 1 - RN 0)‖ ^ 2) * (gto (O_ex (O_sh (gix (A_o + p) a)) + O_ex (O_sh (gix (A_o + r) b))) (RN 0) (fun k => O_pl (gix (A_o + p) a) ↑k + O_pl (gix (A_o + r) b) ↑k) (y 0) * gto (O_ex (O_sh (gix (A_o + q) c)) + O_ex (O_sh (gix (A_o + s) d))) (RN 0) (fun k => O_pl (gix (A_o + q) c) ↑k + O_pl (gix (A_o + s) d) ↑k) (y 1)))) …
    refine (HI.lin 52 (KC 0) fun t ht => pair_int (z t ht).1 (z t ht).2 _ _ _).cg (fun _ => rfl) ?_
    --> ⊢ ∑ i ∈ range 52, KC 0 i * ∏ k, gm2 (O_pl (gix (A_o + p) a) ↑k + O_pl (gix (A_o + r) b) ↑k) (O_pl (gix (A_o + q) c) ↑k + O_pl (gix (A_o + s) d) ↑k) (O_ex (O_sh (gix (A_o + p) a)) + O_ex (O_sh (gix (A_o + r) b)) + KT i + KS i) (O_ex (O_sh (gix (A_o + q) c)) + O_ex (O_sh (gix (A_o + s) d)) + KT i + KS i) (KT i - KS i) = if A_c8 p r = A_c8 q s then … else 0
    split_ifs with e
    --> e : A_c8 p r = A_c8 q s
    --> ⊢ ∑ i ∈ range 52, KC 0 i * ∏ k, gm2 (O_pl (gix (A_o + p) a) ↑k + O_pl (gix (A_o + r) b) ↑k) (O_pl (gix (A_o + q) c) ↑k + O_pl (gix (A_o + s) d) ↑k) (O_ex (O_sh (gix (A_o + p) a)) + O_ex (O_sh (gix (A_o + r) b)) + KT i + KS i) (O_ex (O_sh (gix (A_o + q) c)) + O_ex (O_sh (gix (A_o + s) d)) + KT i + KS i) (KT i - KS i) = A_J (A_c8 p r) (A_dd p a r b) (A_dd q c s d)
    · rw [← e] at v1 v2
      --> v1 : A_dd q c s d < A_nd (A_c8 p r)
      --> v2 : ∀ k < 3, A_it (A_c8 p r) (A_dd q c s d) k < A_ni ∧ A_ie (A_it (A_c8 p r) (A_dd q c s d) k) = … ∧ A_iw (A_it (A_c8 p r) (A_dd q c s d) k) = …
      rw [A_J, if_pos ⟨u1, v1⟩]
      --> ⊢ … = A_J0 (A_it (A_c8 p r) (A_dd p a r b) 0) (A_it (A_c8 p r) (A_dd p a r b) 1) (A_it (A_c8 p r) (A_dd p a r b) 2) (A_it (A_c8 p r) (A_dd q c s d) 0) (A_it (A_c8 p r) (A_dd q c s d) 1) (A_it (A_c8 p r) (A_dd q c s d) 2)
      simp (disch := omega) only [A_J0, A_m1, u2, v2, Fin.prod_univ_three]; rfl
    --> e : ¬A_c8 p r = A_c8 q s
    --> ⊢ ∑ i ∈ range 52, KC 0 i * ∏ k, gm2 (O_pl (gix (A_o + p) a) ↑k + O_pl (gix (A_o + r) b) ↑k) (O_pl (gix (A_o + q) c) ↑k + O_pl (gix (A_o + s) d) ↑k) (O_ex (O_sh (gix (A_o + p) a)) + O_ex (O_sh (gix (A_o + r) b)) + KT i + KS i) (O_ex (O_sh (gix (A_o + q) c)) + O_ex (O_sh (gix (A_o + s) d)) + KT i + KS i) (KT i - KS i) = 0
    · obtain ⟨k, hk⟩ : ∃ k : Fin 3, (A_par p k + A_par r k) % 2 ≠ (A_par q k + A_par s k) % 2 := by
        by_contra! h; /-> h : ∀ (k : Fin 3), (A_par p ↑k + A_par r ↑k) % 2 = (A_par q ↑k + A_par s ↑k) % 2  ⊢ False -/ exact e (congrArg₂ (· + 4 * ·) (congrArg₂ (· + 2 * ·) (h 0) (h 1)) (h 2))
      refine sum_eq_zero fun t _ => mul_eq_zero_of_right _ (prod_eq_zero (mem_univ k) (if_neg ?_))
      --> t : ℕ;  x✝ : t ∈ range 52  ⊢ ¬(O_pl (gix (A_o + p) a) ↑k + O_pl (gix (A_o + r) b) ↑k + …) % 2 = 0
      have := a2 k k.2; have := b2 k k.2; have := c2 k k.2; have := d2 k k.2; /-> this✝² : O_pl (gix (A_o + p) a) ↑k % 2 = A_par p ↑k;  this✝¹ : O_pl (gix (A_o + r) b) ↑k % 2 = A_par r ↑k;  this✝ : O_pl (gix (A_o + q) c) ↑k % 2 = A_par q ↑k;  this : O_pl (gix (A_o + s) d) ↑k % 2 = A_par s ↑k -/ omega
  refine (HI.lin _ (gcf (A_o + p)) fun a ha => HI.lin _ (gcf (A_o + r)) fun b hb => HI.lin _ (gcf (A_o + q)) fun c hc => HI.lin _ (gcf (A_o + s)) (k a ha b hb c hc)).cg (fun y => ?_) ?_
  --> y : Config 2
  --> ⊢ ∑ i ∈ range (gn (A_o + p)), gcf (A_o + p) i * ∑ i_1 ∈ range (gn (A_o + r)), gcf (A_o + r) i_1 * ∑ i_2 ∈ range (gn (A_o + q)), gcf (A_o + q) i_2 * ∑ i_3 ∈ range (gn (A_o + s)), gcf (A_o + s) i_3 * (UU 0 y * (O_b (gix (A_o + p) i) (y 0) * O_b (gix (A_o + r) i_1) (y 0) * (O_b (gix (A_o + q) i_2) (y 1) * O_b (gix (A_o + s) i_3) (y 1)))) = …
  · simp (disch := omega) only [A_ph, ph_eq o, mul_assoc]
    simp only [sum_mul]; simp only [mul_sum]; congr! 4; /-> a✝³ : x✝³ ∈ range (gn (A_o + p));  a✝² : x✝² ∈ range (gn (A_o + r));  a✝¹ : x✝¹ ∈ range (gn (A_o + q));  a✝ : x✝ ∈ range (gn (A_o + s))  ⊢ (long) -/ ring
  --> ⊢ (∑ i ∈ range (gn (A_o + p)), gcf (A_o + p) i * ∑ i_1 ∈ range (gn (A_o + r)), gcf (A_o + r) i_1 * ∑ i_2 ∈ range (gn (A_o + q)), gcf (A_o + q) i_2 * ∑ i_3 ∈ range (gn (A_o + s)), gcf (A_o + s) i_3 * if A_c8 p r = A_c8 q s then A_J (A_c8 p r) (A_dd p i r i_1) (A_dd q i_2 s i_3) else 0) = A_U p q r s
  · by_cases e : A_c8 p r = A_c8 q s
    --> e : A_c8 p r = A_c8 q s
    · obtain ⟨-, a, b⟩ := f6 p hp r hr; obtain ⟨-, c, d⟩ := f6 q hq s hs
      --> a : A_ploc p r < A_npr (A_c8 p r)
      --> b : p < r ∨ A_pa (A_c8 p r) (A_ploc p r) = p ∧ A_pb (A_c8 p r) (A_ploc p r) = r
      --> c : A_ploc q s < A_npr (A_c8 q s)
      --> d : q < s ∨ A_pa (A_c8 q s) (A_ploc q s) = q ∧ A_pb (A_c8 q s) (A_ploc q s) = s
      rw [← e] at c d
      --> c : A_ploc q s < A_npr (A_c8 p r)
      --> d : q < s ∨ A_pa (A_c8 p r) (A_ploc q s) = q ∧ A_pb (A_c8 p r) (A_ploc q s) = s
      rw [A_U, if_pos ⟨e, hp, hq, hr, hs⟩, max_eq_left h0, min_eq_right h0]
      --> ⊢ … = A_Uc (A_c8 p r) (A_ploc p r) (A_ploc q s)
      simp only [if_pos e, A_Uc, a, h0, b.resolve_left (by omega), and_self, if_true]
      --> ⊢ ∑ x ∈ range (gn (A_o + p)), gcf (A_o + p) x * ∑ x_1 ∈ range (gn (A_o + r)), gcf (A_o + r) x_1 * ∑ x_2 ∈ range (gn (A_o + q)), gcf (A_o + q) x_2 * ∑ x_3 ∈ range (gn (A_o + s)), gcf (A_o + s) x_3 * A_J (A_c8 p r) (A_dd p x r x_1) (A_dd q x_2 s x_3) = ∑ x ∈ range (gn (A_o + p)), gcf (A_o + p) x * ∑ x_1 ∈ range (gn (A_o + r)), gcf (A_o + r) x_1 * A_H (A_c8 p r) (A_did (gix (A_o + p) x) (gix (A_o + r) x_1)) (A_ploc q s)
      refine scg fun a ha => congrArg _ <| scg fun b hb => congrArg _ ?_
      --> a : ℕ;  ha : a < gn (A_o + p);  b : ℕ;  hb : b < gn (A_o + r)
      --> ⊢ ∑ x ∈ range (gn (A_o + q)), gcf (A_o + q) x * ∑ x_1 ∈ range (gn (A_o + s)), gcf (A_o + s) x_1 * A_J (A_c8 p r) (A_dd p a r b) (A_dd q x s x_1) = A_H (A_c8 p r) (A_did (gix (A_o + p) a) (gix (A_o + r) b)) (A_ploc q s)
      simp only [A_H, d.resolve_left (by omega)]
      --> ⊢ … = if A_did (gix (A_o + p) a) (gix (A_o + r) b) < A_nd (A_c8 p r) ∧ A_ploc q s < A_npr (A_c8 p r) then ∑ x ∈ range (gn (A_o + q)), gcf (A_o + q) x * ∑ x_1 ∈ range (gn (A_o + s)), gcf (A_o + s) x_1 * A_J (A_c8 p r) … (A_did (gix (A_o + q) x) (gix (A_o + s) x_1)) else 0
      exact (if_pos ⟨(f5 p hp r hr a ha b hb).1, c⟩).symm
    --> e : ¬A_c8 p r = A_c8 q s
    · simp [A_U, e]
include f in
theorem A_blk (y) : ∃ c, bil A_M A_Ys y y ≤ 2 * bil A_M A_I c y - bil A_M A_U c c := by
  have us := A_Us f
  --> us : ∀ (p q r s : ℕ), A_U p q r s = A_U r s p q
  obtain ⟨-, -, -, -, -, -, f1, f2, f3, f4, f5, -⟩ := f
  --> f1 : ∀ b < 8, ∀ i < A_n b, A_P b i < A_M ∧ A_Q b i < A_M ∧ A_c4 (A_P b i) (A_Q b i) = b / 2
  --> f2 : ∀ p < A_M, ∀ q < p + 1, ∀ e < 2, p = q ∧ e = 1 ∨ A_bl e p q < A_n (2 * A_c4 p q + e) ∧ A_P (2 * A_c4 p q + e) (A_bl e p q) = p ∧ A_Q (2 * A_c4 p q + e) (A_bl e p q) = q
  --> f3 : ∀ b < 8, ∀ i < A_n b, A_lo b i + A_ln b i ≤ A_n b ∧ ∀ k < A_n b, A_lo b i ≤ k ∧ k < A_lo b i + A_ln b i ∨ A_V b i k = 0
  --> f4 : ∀ b < 8, ∀ i < A_n b, ∀ j < A_n b, A_I (A_P b i) (A_Q b i) (A_P b j) (A_Q b j) + A_sg b * A_I (A_P b i) (A_Q b i) (A_Q b j) (A_P b j) = if i = j then A_mk b i * A_nu b i else 0
  --> f5 : ∀ b < 8, psd (A_n b) fun a c => if a < c then 0 else if a = c then A_Om b a c else 2 * A_Om b a c
  refine blocks A_c4s A_Ug A_Yg f1 (fun p hp q hq e he => (f2 p hp q hq e he).imp id fun h => ⟨_, by unfold A_c4; omega, _, h.1, by omega, h.2⟩) A_Ig (fun b hb y => ?_) y
  --> b : ℕ;  hb : b < 8;  y : ℕ → ℝ
  --> ⊢ ∃ c, quad (A_n b) (B2 A_P A_Q A_Ys b) y ≤ (2 * s2 (A_n b) fun i j => c i * B2 A_P A_Q A_I b i j * y j) - quad (A_n b) (B2 A_P A_Q A_U b) c
  obtain ⟨c, hc⟩ := oneblock (V := A_V b) (Y := A_Yr b) (Z := A_Yb b) (m := A_mk b) (ν := A_nu b) (lo := A_lo b) (ln := A_ln b) (I := B2 A_P A_Q A_I b)
    (U := fun i j => if i < A_n b ∧ j < A_n b then B2 A_P A_Q A_U b i j else 0) (ε := 0.000000000000000000000000000001) (by norm_num) (f5 b hb)
    (fun i hi => ⟨(f3 b hb i hi).1, fun k hk h => ((f3 b hb i hi).2 k hk).resolve_left (by omega)⟩)
    (fun i j => by
      --> i j : ℕ  ⊢ A_V b i j * A_mk b j = if i < A_n b ∧ j < A_n b then B2 A_P A_Q A_U b i j else 0
      by_cases h : A_P b j < A_Mb ∧ A_Q b j < A_Mb
      --> h : A_P b j < A_Mb ∧ A_Q b j < A_Mb
      · simp [A_V, A_mk, h, B2, sg, A_sg]
      --> h : ¬(A_P b j < A_Mb ∧ A_Q b j < A_Mb)
      · rw [B2, A_U, A_U, if_neg (c := A_c8 _ _ = _ ∧ _) (by tauto), if_neg (c := A_c8 _ _ = _ ∧ _) (by tauto)]; /-> ⊢ A_V b i j * A_mk b j = if i < A_n b ∧ j < A_n b then 0 + sg b * 0 else 0 -/ simp [A_mk, h])
    (fun i j => by simp only [and_comm (a := i < _), B2, us (A_P b i)]; /-> i j : ℕ  ⊢ (if j < A_n b ∧ i < A_n b then A_U (A_P b j) (A_Q b j) (A_P b i) (A_Q b i) + sg b * A_U (A_Q b j) (A_P b j) (A_P b i) (A_Q b i) else 0) = if j < A_n b ∧ i < A_n b then A_U (A_P b j) (A_Q b j) (A_P b i) (A_Q b i) + sg b * A_U (A_P b j) (A_Q b j) (A_Q b i) (A_P b i) else 0 -/ rw [A_Ug.1 (A_P b j) (A_Q b j)])
    (fun i => by unfold A_nu; split_ifs <;> simp) (fun _ _ => rfl) (f4 b hb) y
  --> c : ℕ → ℝ
  --> hc : quad (A_n b) (A_Yr b) y ≤ (2 * s2 (A_n b) fun i j => c i * B2 A_P A_Q A_I b i j * y j) - quad (A_n b) (fun i j => if i < A_n b ∧ j < A_n b then B2 A_P A_Q A_U b i j else 0) c
  refine ⟨c, le_trans (le_of_eq ?_) (hc.trans_eq (congrArg _ ?_))⟩
  --> ⊢ quad (A_n b) (B2 A_P A_Q A_Ys b) y = quad (A_n b) (A_Yr b) y
  · exact quad_congr' fun i hi j hj => by rw [A_Yr, if_pos ⟨hi, hj⟩]; /-> i : ℕ;  hi : i < A_n b;  j : ℕ;  hj : j < A_n b  ⊢ y i * B2 A_P A_Q A_Ys b i j * y j = y i * (A_Ys (A_P b i) (A_Q b i) (A_P b j) (A_Q b j) + A_sg b * A_Ys (A_P b i) (A_Q b i) (A_Q b j) (A_P b j)) * y j -/ rfl
  --> ⊢ quad (A_n b) (fun i j => if i < A_n b ∧ j < A_n b then B2 A_P A_Q A_U b i j else 0) c = quad (A_n b) (B2 A_P A_Q A_U b) c
  · exact quad_congr' fun i hi j hj => by rw [if_pos ⟨hi, hj⟩]
include o f in
theorem A_bound (pp : O_Prim.Facts) (k : Ker.Facts) : Bound A_M A_ph (WW 0) A_Y1 A_Y0 := by
  have sl := WW_slow k 0
  --> sl : Slow (WW 0)
  refine bound (A_Z_pk 0) (A_Z_pk 1) (A_Z_pk 2) (d := A_d) (fun _ => abs_nonneg _) A_x (fun p => (A_ph_tr p).rapid) (psd_congr f.2.1 fun p _ q _ => ?_) (by fun_prop) fun u hu => ?_
  --> p : ℕ;  x✝¹ : p < 2 * A_M;  q : ℕ;  x✝ : q < 2 * A_M
  --> ⊢ ↑(if p = q then 1 else 0) - ↑(if p % 2 = q % 2 then 1 else 0) * ipu (A_o + p / 2) (A_o + q / 2) = SpinOrbitals.δ p q - SpinOrbitals.δ (p % 2) (q % 2) * ∫ (y : Space), A_ph (p / 2) y * A_ph (q / 2) y
  · rw [← ipu_eq pp o, gg_ph o (f.1.1.trans (by omega))]; /-> ⊢ ↑(if p = q then 1 else 0) - ↑(if p % 2 = q % 2 then 1 else 0) * ip (ph (A_o + p / 2)) (ph (A_o + q / 2)) = … -/ simp [SpinOrbitals.δ, ip, A_ph]
  --> u : Config 2 → ℝ;  hu : Test u
  --> ⊢ (bil A_M (sy (Y2 (A_Z 0) (A_Z 1) (A_Z 2) A_d)) (fun p q => ∫ (y : Config 2), A_ph p (y 0) * A_ph q (y 1) * u y) fun p q => ∫ (y : Config 2), A_ph p (y 0) * A_ph q (y 1) * u y) ≤ ∫ (y : Config 2), WW 0 y * u y ^ 2
  obtain ⟨c, hc⟩ := A_blk f fun p q => ∫ y : Config 2, A_ph p (y 0) * A_ph q (y 1) * u y
  --> c : ℕ → ℕ → ℝ
  --> hc : (bil A_M A_Ys (fun p q => ∫ (y : Config 2), A_ph p (y 0) * A_ph q (y 1) * u y) fun p q => ∫ (y : Config 2), A_ph p (y 0) * A_ph q (y 1) * u y) ≤ (2 * bil A_M A_I c fun p q => ∫ (y : Config 2), A_ph p (y 0) * A_ph q (y 1) * u y) - bil A_M A_U c c
  refine hc.trans ?_
  --> ⊢ (2 * bil A_M A_I c …) - bil A_M A_U c c ≤ ∫ (y : Config 2), WW 0 y * u y ^ 2
  let g (p q : ℕ) (y : Config 2) : ℝ := if p < A_Mb ∧ q < A_Mb then A_ph p (y 0) * A_ph q (y 1) else 0
  have A (p q r s) : HI (fun y => (WW 0 y)⁻¹ * (g p q y * g r s y)) (A_U p q r s) := by
    by_cases h : (p < A_Mb ∧ q < A_Mb) ∧ r < A_Mb ∧ s < A_Mb
    --> h : (p < A_Mb ∧ q < A_Mb) ∧ r < A_Mb ∧ s < A_Mb
    · exact (A_Uint o f h.1.1 h.1.2 h.2.1 h.2.2).cg (fun y => by simp only [g, if_pos h.1, if_pos h.2, WW, inv_inv]; ring) rfl
    --> h : ¬((p < A_Mb ∧ q < A_Mb) ∧ r < A_Mb ∧ s < A_Mb)
    · rw [A_U, if_neg (by tauto)]; /-> ⊢ HI (fun y => (WW 0 y)⁻¹ * (g p q y * g r s y)) 0 -/ rcases not_and_or.1 h with h | h <;> simp [g, h, HI]
  refine le_trans (le_of_eq ?_) (bazley (n := A_M * A_M) (g := fun i => g (i / A_M) (i % A_M)) (f := u) (.of_forall (WW_pos k 0)) (by fun_prop)
    (fun i _ => by simp only [g]; split_ifs <;> fun_prop) (fun i _ j _ => (A ..).1) fun i => c (i / A_M) (i % A_M))
  --> ⊢ … = (2 * ∑ i ∈ range (A_M * A_M), c (i / A_M) (i % A_M) * ∫ (x : Config 2), g (i / A_M) (i % A_M) x * u x) - quad (A_M * A_M) (fun i j => ∫ (x : Config 2), (WW 0 x)⁻¹ * (g (i / A_M) (i % A_M) x * g (j / A_M) (j % A_M) x)) fun i => c (i / A_M) (i % A_M)
  refine congrArg₂ (2 * · - ·) ?_ ?_
  --> ⊢ (bil A_M A_I c …) = …
  · rw [sum_range_div_mod A_M A_M fun p q => c p q * ∫ y, g p q y * u y]
    --> ⊢ … = ∑ i ∈ range A_M, ∑ j ∈ range A_M, c i j * ∫ (y : Config 2), g i j y * u y
    refine scg fun p hp => scg fun q hq => ?_
    --> p : ℕ;  hp : p < A_M;  q : ℕ;  hq : q < A_M
    --> ⊢ ∑ r ∈ range A_M, ∑ s ∈ range A_M, (fun p q r s => A_I p q r s * (c p q * (fun p q => …) r s)) p q r s = c p q * ∫ (y : Config 2), g p q y * u y
    by_cases h : p < A_Mb ∧ q < A_Mb
    --> h : p < A_Mb ∧ q < A_Mb
    · simp [A_I, g, h, ite_and, hp, hq]
    --> h : ¬(p < A_Mb ∧ q < A_Mb)
    · simp [A_I, g, h]
  --> ⊢ bil A_M A_U c c = …
  · simp only [quad, (A _ _ _ _).2]
    --> ⊢ bil A_M A_U c c = ∑ x ∈ range (A_M * A_M), ∑ x_1 ∈ range (A_M * A_M), c (x / A_M) (x % A_M) * A_U (x / A_M) (x % A_M) (x_1 / A_M) (x_1 % A_M) * c (x_1 / A_M) (x_1 % A_M)
    rw [bil, s4, ← sum_range_div_mod]; refine scg fun i _ => ?_
    --> i : ℕ;  x✝ : i < A_M * A_M
    --> ⊢ ∑ r ∈ range A_M, ∑ s ∈ range A_M, A_U (i / A_M) (i % A_M) r s * (c (i / A_M) (i % A_M) * c r s) = ∑ x ∈ range (A_M * A_M), c (i / A_M) (i % A_M) * A_U (i / A_M) (i % A_M) (x / A_M) (x % A_M) * c (x / A_M) (x % A_M)
    rw [← sum_range_div_mod]; /-> ⊢ ∑ p ∈ range (A_M * A_M), A_U (i / A_M) (i % A_M) (p / A_M) (p % A_M) * (c (i / A_M) (i % A_M) * c (p / A_M) (p % A_M)) = … -/ exact scg fun j _ => by ring
end Sos
end
end

-- Module B_Frag
def B_Frag.Facts : Prop :=
  (((Numerics.«goff» (3 : ℕ)) ≤ (Numerics.«B_o»)) ∧ ((((Numerics.«B_o») + (Numerics.«B_M»)) ≤ (Numerics.«mg»)) ∧ ((Numerics.«B_Mb») ≤ (Numerics.«B_M»)))) ∧
  (Numerics.psd ((2 : ℕ) * (Numerics.«B_M»)) fun «p» «q» : ℕ => (((Nat.cast (if («p» = «q») then (1 : ℕ) else (0 : … (the rest restates the numerics in Lean)
section
noncomputable section
namespace Sos
open QM Finset Numerics Real
theorem B_Z_pk (t) : PK (B_Z t) := by
  have k : PosKernel B_Zg := ((rowPK B_st B_rk fun g k => B_L (B_ro g + k)).const_mul (sq_nonneg B_Ls)).congr fun g h => by
    --> g h : ℕ
    --> ⊢ (B_Ls ^ 2 * if B_st g = B_st h then ∑ k ∈ range (B_rk (B_st g)), B_L (B_ro g + k) * B_L (B_ro h + k) else 0) = B_Zg g h
    have a : B_st g ≤ g := min_le_left ..
    have b : B_st h ≤ h := min_le_left ..
    unfold B_Zg; split_ifs with e l
    --> e : B_st g = B_st h;  l : h ≤ g
    --> ⊢ B_Ls ^ 2 * ∑ k ∈ range (B_rk (B_st g)), B_L (B_ro g + k) * B_L (B_ro h + k) = B_Zt g (h - B_st g)
    · rw [B_Zt, Nat.add_sub_cancel' (by omega), if_pos l]
    --> e : B_st g = B_st h;  l : ¬h ≤ g
    --> ⊢ B_Ls ^ 2 * ∑ k ∈ range (B_rk (B_st g)), B_L (B_ro g + k) * B_L (B_ro h + k) = B_Zt h (g - B_st h)
    · rw [B_Zt, Nat.add_sub_cancel' (by omega), if_pos (by omega), e]; /-> ⊢ B_Ls ^ 2 * ∑ k ∈ range (B_rk (B_st h)), B_L (B_ro g + k) * B_L (B_ro h + k) = B_Ls ^ 2 * ∑ k ∈ range (B_rk (B_st h)), B_L (B_ro h + k) * B_L (B_ro g + k) -/ simp only [mul_comm]
    --> e : ¬B_st g = B_st h  ⊢ B_Ls ^ 2 * 0 = 0
    · simp
  refine ((blockPK fun a : ℕ × ℕ => B_c4 a.1 a.2).mul (combPK k (fun a => B_nt t a.1 a.2) (fun a => B_co t a.1 a.2) fun a => B_rw t a.1 a.2)).congr fun a b => ?_
  --> a b : ℕ × ℕ
  --> ⊢ (if B_c4 a.1 a.2 = B_c4 b.1 b.2 then 1 else 0) * ∑ a_1 ∈ range (B_nt t a.1 a.2), B_co t a.1 a.2 a_1 * ∑ b_1 ∈ range (B_nt t b.1 b.2), B_co t b.1 b.2 b_1 * B_Zg (B_rw t a.1 a.2 a_1) (B_rw t b.1 b.2 b_1) = B_Z t a.1 a.2 b.1 b.2
  simp only [B_Z, boole_mul]
theorem B_c4s (p q) : B_c4 p q = B_c4 q p := by unfold B_c4; /-> ⊢ (B_par p 0 + B_par q 0) % 2 + 2 * ((B_par p 1 + B_par q 1) % 2) = (B_par q 0 + B_par p 0) % 2 + 2 * ((B_par q 1 + B_par p 1) % 2) -/ omega
theorem B_c8s (p q) : B_c8 p q = B_c8 q p := by unfold B_c8 B_c4; /-> ⊢ (B_par p 0 + B_par q 0) % 2 + 2 * ((B_par p 1 + B_par q 1) % 2) + 4 * ((B_par p 2 + B_par q 2) % 2) = (B_par q 0 + B_par p 0) % 2 + 2 * ((B_par q 1 + B_par p 1) % 2) + 4 * ((B_par q 2 + B_par p 2) % 2) -/ omega
theorem B_c4x (p q r s) : B_c4 p r = B_c4 q s → B_c4 p q = B_c4 r s := by unfold B_c4; /-> ⊢ (B_par p 0 + B_par r 0) % 2 + 2 * ((B_par p 1 + B_par r 1) % 2) = (B_par q 0 + B_par s 0) % 2 + 2 * ((B_par q 1 + B_par s 1) % 2) → (B_par p 0 + B_par q 0) % 2 + 2 * ((B_par p 1 + B_par q 1) % 2) = (B_par r 0 + B_par s 0) % 2 + 2 * ((B_par r 1 + B_par s 1) % 2) -/ omega
theorem B_Yg : Good B_c4 B_Ys := by
  refine ⟨fun p q r s => by unfold B_Ys; ring, fun p q r s h => ?_⟩
  --> p q r s : ℕ;  h : B_c4 p q ≠ B_c4 r s  ⊢ B_Ys p q r s = 0
  have k {p q r s} (h : B_c4 p q ≠ B_c4 r s) : B_Y2 p q r s = 0 := by
    have a : B_c4 p r ≠ B_c4 s q := fun e => h (B_c4x _ _ _ _ (e.trans (B_c4s ..)))
    have b : B_c4 p s ≠ B_c4 r q := fun e => h ((B_c4x _ _ _ _ (e.trans (B_c4s ..))).trans (B_c4s ..))
    have c : ¬ (p = r ∧ q = s) := by rintro ⟨rfl, rfl⟩; /-> h✝ : B_c4 p✝ q✝ ≠ B_c4 r s;  h : B_c4 p q ≠ B_c4 p q;  a : B_c4 p p ≠ B_c4 q q;  b : B_c4 p q ≠ B_c4 p q  ⊢ False -/ exact h rfl
    simp [B_Y2, B_Z, a, b, c, h]
  rw [B_Ys, k h, k (by rwa [B_c4s q, B_c4s s])]; simp
theorem B_Ug : Good B_c4 B_U := by
  refine ⟨fun p q r s => ?_, fun p q r s h => if_neg fun e => h (B_c4x _ _ _ _ (by have := e.1; unfold B_c8 B_c4 at this; unfold B_c4; omega))⟩
  --> p q r s : ℕ  ⊢ B_U q p s r = B_U p q r s
  unfold B_U; rw [max_comm, min_comm]; /-> ⊢ (if B_c8 q s = B_c8 p r ∧ q < B_Mb ∧ p < B_Mb ∧ s < B_Mb ∧ r < B_Mb then B_Uc (B_c8 q s) (max (B_ploc p r) (B_ploc q s)) (min (B_ploc p r) (B_ploc q s)) else 0) = if B_c8 p r = B_c8 q s ∧ p < B_Mb ∧ q < B_Mb ∧ r < B_Mb ∧ s < B_Mb then B_Uc (B_c8 p r) (max (B_ploc p r) (B_ploc q s)) (min (B_ploc p r) (B_ploc q s)) else 0 -/ split_ifs with a b <;> first | omega | rfl | rw [a.1]
theorem B_Ig : Good B_c4 B_I := by
  refine ⟨fun p q r s => by unfold B_I; grind, fun p q r s h => ?_⟩
  --> p q r s : ℕ;  h : B_c4 p q ≠ B_c4 r s  ⊢ B_I p q r s = 0
  rw [B_I, if_neg, Nat.cast_zero]; rintro ⟨rfl, rfl, -⟩; /-> h : B_c4 p q ≠ B_c4 p q  ⊢ False -/ exact h rfl
variable (o : One.Facts) (f : B_Frag.Facts)
include f in
theorem B_Us (p q r s) : B_U p q r s = B_U r s p q := by
  have h := f.2.2.2.2.2.1
  --> h : ∀ p < B_Mb, ∀ q < B_Mb, B_ploc p q = B_ploc q p ∧ B_ploc p q < B_npr (B_c8 p q) ∧ (p < q ∨ B_pa (B_c8 p q) (B_ploc p q) = p ∧ B_pb (B_c8 p q) (B_ploc p q) = q)
  unfold B_U; rw [B_c8s r p, B_c8s s q]; /-> ⊢ (if B_c8 p r = B_c8 q s ∧ p < B_Mb ∧ q < B_Mb ∧ r < B_Mb ∧ s < B_Mb then B_Uc (B_c8 p r) (max (B_ploc p r) (B_ploc q s)) (min (B_ploc p r) (B_ploc q s)) else 0) = if B_c8 p r = B_c8 q s ∧ r < B_Mb ∧ s < B_Mb ∧ p < B_Mb ∧ q < B_Mb then B_Uc (B_c8 p r) (max (B_ploc r p) (B_ploc s q)) (min (B_ploc r p) (B_ploc s q)) else 0 -/ split_ifs with a b <;> first | omega | rfl | rw [(h p a.2.1 r a.2.2.2.1).1, (h q a.2.2.1 s a.2.2.2.2).1]
def B_ph (p : ℕ) := ph (B_o + p)
@[fun_prop] theorem B_ph_tr (p) : Trial (B_ph p) := ph_tr _
include o f in
theorem B_Uint {p q r s} (hp : p < B_Mb) (hq : q < B_Mb) (hr : r < B_Mb) (hs : s < B_Mb) :
    HI (fun y : Config 2 => UU 1 y * (B_ph p (y 0) * B_ph r (y 0) * (B_ph q (y 1) * B_ph s (y 1)))) (B_U p q r s) := by
  obtain ⟨⟨-, f1, f2⟩, -, f3, f4, f5, f6, -⟩ := f
  --> f1 : B_o + B_M ≤ mg;  f2 : B_Mb ≤ B_M
  --> f3 : ∀ i < B_ni, ∀ j < B_ni, ∀ t < 52, 0 < B_ie j + KT t + KS t ∧ 0 < B_ie i + KT t + KS t - (KT t - KS t) * ((KT t - KS t) / (B_ie j + KT t + KS t))
  --> f4 : ∀ p < B_Mb, ∀ e < gn (B_o + p), O_sc (O_sh (gix (B_o + p) e)) = 1 ∧ ∀ k < 3, O_pl (gix (B_o + p) e) k % 2 = B_par p k
  --> f5 : ∀ p < B_Mb, ∀ q < B_Mb, ∀ e < gn (B_o + p), ∀ f < gn (B_o + q), B_dd p e q f < B_nd (B_c8 p q) ∧ ∀ k < 3, B_it (B_c8 p q) (B_dd p e q f) k < B_ni ∧ B_ie (B_it (B_c8 p q) (B_dd p e q f) k) = O_ex (O_sh (gix (B_o + p) e)) + O_ex (O_sh (gix (B_o + q) f)) ∧ B_iw (B_it (B_c8 p q) (B_dd p e q f) k) = O_pl (gix (B_o + p) e) k + O_pl (gix (B_o + q) f) k
  --> f6 : ∀ p < B_Mb, ∀ q < B_Mb, B_ploc p q = B_ploc q p ∧ B_ploc p q < B_npr (B_c8 p q) ∧ (p < q ∨ B_pa (B_c8 p q) (B_ploc p q) = p ∧ B_pb (B_c8 p q) (B_ploc p q) = q)
  wlog h0 : B_ploc q s ≤ B_ploc p r generalizing p q r s
  --> this : ∀ {p q r s : ℕ}, p < B_Mb → q < B_Mb → r < B_Mb → s < B_Mb → B_ploc q s ≤ B_ploc p r → HI (fun y => UU 1 y * (B_ph p (y 0) * B_ph r (y 0) * (B_ph q (y 1) * B_ph s (y 1)))) (B_U p q r s)
  --> h0 : ¬B_ploc q s ≤ B_ploc p r
  · refine ((this hq hp hs hr (by omega)).comp (T := fun y : Config 2 => ![y 1, y 0]) (by
      --> ⊢ MeasurePreserving (fun y => ![y 1, y 0]) volume volume
      convert ((volume_preserving_finTwoArrow Space).symm.comp Measure.measurePreserving_swap).comp (volume_preserving_finTwoArrow Space) using 1; rfl)).cg (fun y => ?_) (B_Ug.1 ..)
    --> y : Config 2
    --> ⊢ UU 1 ![y 1, y 0] * (B_ph q (![y 1, y 0] 0) * B_ph s (![y 1, y 0] 0) * (B_ph p (![y 1, y 0] 1) * B_ph r (![y 1, y 0] 1))) = …
    simp only [UU, Matrix.cons_val_zero, Matrix.cons_val_one, norm_sub_rev (y 1) (y 0), add_comm (y 1 - _)]; /-> ⊢ rexp (knu * ‖y 0 - y 1‖ ^ 2) * KB ‖y 0 - y 1‖ * (1 + kcut 1 ‖y 0 - RN 1 + (y 1 - RN 1)‖) * (B_ph q (y 1) * B_ph s (y 1) * (B_ph p (y 0) * B_ph r (y 0))) = rexp (knu * ‖y 0 - y 1‖ ^ 2) * KB ‖y 0 - y 1‖ * (1 + kcut 1 ‖y 0 - RN 1 + (y 1 - RN 1)‖) * … -/ ring
  --> h0 : B_ploc q s ≤ B_ploc p r
  wlog h1 : r ≤ p generalizing p r
  --> this : ∀ {p r : ℕ}, p < B_Mb → r < B_Mb → B_ploc q s ≤ B_ploc p r → r ≤ p → HI (fun y => UU 1 y * (B_ph p (y 0) * B_ph r (y 0) * (B_ph q (y 1) * B_ph s (y 1)))) (B_U p q r s)
  --> h1 : ¬r ≤ p
  · have e := (f6 r hr p hp).1
    --> e : B_ploc r p = B_ploc p r
    exact (this hr hp (by omega) (by omega)).cg (fun y => by ring) (by simp only [B_U, hp, hr, e, B_c8s r p])
  --> h1 : r ≤ p
  wlog h2 : s ≤ q generalizing q s
  --> this : ∀ {q s : ℕ}, q < B_Mb → s < B_Mb → B_ploc q s ≤ B_ploc p r → s ≤ q → HI (fun y => UU 1 y * (B_ph p (y 0) * B_ph r (y 0) * (B_ph q (y 1) * B_ph s (y 1)))) (B_U p q r s)
  --> h2 : ¬s ≤ q
  · have e := (f6 s hs q hq).1
    --> e : B_ploc s q = B_ploc q s
    exact (this hs hq (by omega) (by omega)).cg (fun y => by ring) (by simp only [B_U, hq, hs, e, B_c8s s q])
  --> h2 : s ≤ q
  have k (a) (ha : a < gn (B_o + p)) (b) (hb : b < gn (B_o + r)) (c) (hc : c < gn (B_o + q)) (d) (hd : d < gn (B_o + s)) :
      HI (fun y : Config 2 => UU 1 y * (O_b (gix (B_o + p) a) (y 0) * O_b (gix (B_o + r) b) (y 0) * (O_b (gix (B_o + q) c) (y 1) * O_b (gix (B_o + s) d) (y 1))))
        (if B_c8 p r = B_c8 q s then B_J (B_c8 p r) (B_dd p a r b) (B_dd q c s d) else 0) := by
    obtain ⟨a1, a2⟩ := f4 p hp a ha; obtain ⟨b1, b2⟩ := f4 r hr b hb; obtain ⟨c1, c2⟩ := f4 q hq c hc; obtain ⟨d1, d2⟩ := f4 s hs d hd
    --> a1 : O_sc (O_sh (gix (B_o + p) a)) = 1;  a2 : ∀ k < 3, O_pl (gix (B_o + p) a) k % 2 = B_par p k
    --> b1 : O_sc (O_sh (gix (B_o + r) b)) = 1;  b2 : ∀ k < 3, O_pl (gix (B_o + r) b) k % 2 = B_par r k
    --> c1 : O_sc (O_sh (gix (B_o + q) c)) = 1;  c2 : ∀ k < 3, O_pl (gix (B_o + q) c) k % 2 = B_par q k
    --> d1 : O_sc (O_sh (gix (B_o + s) d)) = 1;  d2 : ∀ k < 3, O_pl (gix (B_o + s) d) k % 2 = B_par s k
    obtain ⟨u1, u2⟩ := f5 p hp r hr a ha b hb; obtain ⟨v1, v2⟩ := f5 q hq s hs c hc d hd
    --> u1 : B_dd p a r b < B_nd (B_c8 p r)
    --> u2 : ∀ k < 3, B_it (B_c8 p r) (B_dd p a r b) k < B_ni ∧ B_ie (B_it (B_c8 p r) (B_dd p a r b) k) = O_ex (O_sh (gix (B_o + p) a)) + O_ex (O_sh (gix (B_o + r) b)) ∧ B_iw (B_it (B_c8 p r) (B_dd p a r b) k) = O_pl (gix (B_o + p) a) k + O_pl (gix (B_o + r) b) k
    --> v1 : B_dd q c s d < B_nd (B_c8 q s)
    --> v2 : ∀ k < 3, B_it (B_c8 q s) (B_dd q c s d) k < B_ni ∧ B_ie (B_it (B_c8 q s) (B_dd q c s d) k) = O_ex (O_sh (gix (B_o + q) c)) + O_ex (O_sh (gix (B_o + s) d)) ∧ B_iw (B_it (B_c8 q s) (B_dd q c s d) k) = O_pl (gix (B_o + q) c) k + O_pl (gix (B_o + s) d) k
    have z := f3 _ (u2 0 (by simp)).1 _ (v2 0 (by simp)).1
    --> z : ∀ t < 52, 0 < B_ie (B_it (B_c8 q s) (B_dd q c s d) 0) + KT t + KS t ∧ 0 < B_ie (B_it (B_c8 p r) (B_dd p a r b) 0) + KT t + KS t - (KT t - KS t) * ((KT t - KS t) / (B_ie (B_it (B_c8 q s) (B_dd q c s d) 0) + KT t + KS t))
    rw [(u2 0 (by simp)).2.1, (v2 0 (by simp)).2.1] at z
    --> z : ∀ t < 52, 0 < O_ex (O_sh (gix (B_o + q) c)) + O_ex (O_sh (gix (B_o + s) d)) + KT t + KS t ∧ 0 < O_ex (O_sh (gix (B_o + p) a)) + O_ex (O_sh (gix (B_o + r) b)) + KT t + KS t - (KT t - KS t) * ((KT t - KS t) / (O_ex (O_sh (gix (B_o + q) c)) + O_ex (O_sh (gix (B_o + s) d)) + KT t + KS t))
    simp only [O_b, a1, b1, c1, d1, gto_same, UU_eq, sum_mul, mul_assoc (KC _ _)]
    --> ⊢ HI (fun y => ∑ x ∈ range 52, KC 1 x * (rexp (-KT x * ‖y 0 - y 1‖ ^ 2) * rexp (-KS x * ‖y 0 - RN 1 + (y 1 - RN 1)‖ ^ 2) * (gto (O_ex (O_sh (gix (B_o + p) a)) + O_ex (O_sh (gix (B_o + r) b))) (RN 1) (fun k => O_pl (gix (B_o + p) a) ↑k + O_pl (gix (B_o + r) b) ↑k) (y 0) * gto (O_ex (O_sh (gix (B_o + q) c)) + O_ex (O_sh (gix (B_o + s) d))) (RN 1) (fun k => O_pl (gix (B_o + q) c) ↑k + O_pl (gix (B_o + s) d) ↑k) (y 1)))) …
    refine (HI.lin 52 (KC 1) fun t ht => pair_int (z t ht).1 (z t ht).2 _ _ _).cg (fun _ => rfl) ?_
    --> ⊢ ∑ i ∈ range 52, KC 1 i * ∏ k, gm2 (O_pl (gix (B_o + p) a) ↑k + O_pl (gix (B_o + r) b) ↑k) (O_pl (gix (B_o + q) c) ↑k + O_pl (gix (B_o + s) d) ↑k) (O_ex (O_sh (gix (B_o + p) a)) + O_ex (O_sh (gix (B_o + r) b)) + KT i + KS i) (O_ex (O_sh (gix (B_o + q) c)) + O_ex (O_sh (gix (B_o + s) d)) + KT i + KS i) (KT i - KS i) = if B_c8 p r = B_c8 q s then … else 0
    split_ifs with e
    --> e : B_c8 p r = B_c8 q s
    --> ⊢ ∑ i ∈ range 52, KC 1 i * ∏ k, gm2 (O_pl (gix (B_o + p) a) ↑k + O_pl (gix (B_o + r) b) ↑k) (O_pl (gix (B_o + q) c) ↑k + O_pl (gix (B_o + s) d) ↑k) (O_ex (O_sh (gix (B_o + p) a)) + O_ex (O_sh (gix (B_o + r) b)) + KT i + KS i) (O_ex (O_sh (gix (B_o + q) c)) + O_ex (O_sh (gix (B_o + s) d)) + KT i + KS i) (KT i - KS i) = B_J (B_c8 p r) (B_dd p a r b) (B_dd q c s d)
    · rw [← e] at v1 v2
      --> v1 : B_dd q c s d < B_nd (B_c8 p r)
      --> v2 : ∀ k < 3, B_it (B_c8 p r) (B_dd q c s d) k < B_ni ∧ B_ie (B_it (B_c8 p r) (B_dd q c s d) k) = … ∧ B_iw (B_it (B_c8 p r) (B_dd q c s d) k) = …
      rw [B_J, if_pos ⟨u1, v1⟩]
      --> ⊢ … = B_J0 (B_it (B_c8 p r) (B_dd p a r b) 0) (B_it (B_c8 p r) (B_dd p a r b) 1) (B_it (B_c8 p r) (B_dd p a r b) 2) (B_it (B_c8 p r) (B_dd q c s d) 0) (B_it (B_c8 p r) (B_dd q c s d) 1) (B_it (B_c8 p r) (B_dd q c s d) 2)
      simp (disch := omega) only [B_J0, B_m1, u2, v2, Fin.prod_univ_three]; rfl
    --> e : ¬B_c8 p r = B_c8 q s
    --> ⊢ ∑ i ∈ range 52, KC 1 i * ∏ k, gm2 (O_pl (gix (B_o + p) a) ↑k + O_pl (gix (B_o + r) b) ↑k) (O_pl (gix (B_o + q) c) ↑k + O_pl (gix (B_o + s) d) ↑k) (O_ex (O_sh (gix (B_o + p) a)) + O_ex (O_sh (gix (B_o + r) b)) + KT i + KS i) (O_ex (O_sh (gix (B_o + q) c)) + O_ex (O_sh (gix (B_o + s) d)) + KT i + KS i) (KT i - KS i) = 0
    · obtain ⟨k, hk⟩ : ∃ k : Fin 3, (B_par p k + B_par r k) % 2 ≠ (B_par q k + B_par s k) % 2 := by
        by_contra! h; /-> h : ∀ (k : Fin 3), (B_par p ↑k + B_par r ↑k) % 2 = (B_par q ↑k + B_par s ↑k) % 2  ⊢ False -/ exact e (congrArg₂ (· + 4 * ·) (congrArg₂ (· + 2 * ·) (h 0) (h 1)) (h 2))
      refine sum_eq_zero fun t _ => mul_eq_zero_of_right _ (prod_eq_zero (mem_univ k) (if_neg ?_))
      --> t : ℕ;  x✝ : t ∈ range 52  ⊢ ¬(O_pl (gix (B_o + p) a) ↑k + O_pl (gix (B_o + r) b) ↑k + …) % 2 = 0
      have := a2 k k.2; have := b2 k k.2; have := c2 k k.2; have := d2 k k.2; /-> this✝² : O_pl (gix (B_o + p) a) ↑k % 2 = B_par p ↑k;  this✝¹ : O_pl (gix (B_o + r) b) ↑k % 2 = B_par r ↑k;  this✝ : O_pl (gix (B_o + q) c) ↑k % 2 = B_par q ↑k;  this : O_pl (gix (B_o + s) d) ↑k % 2 = B_par s ↑k -/ omega
  refine (HI.lin _ (gcf (B_o + p)) fun a ha => HI.lin _ (gcf (B_o + r)) fun b hb => HI.lin _ (gcf (B_o + q)) fun c hc => HI.lin _ (gcf (B_o + s)) (k a ha b hb c hc)).cg (fun y => ?_) ?_
  --> y : Config 2
  --> ⊢ ∑ i ∈ range (gn (B_o + p)), gcf (B_o + p) i * ∑ i_1 ∈ range (gn (B_o + r)), gcf (B_o + r) i_1 * ∑ i_2 ∈ range (gn (B_o + q)), gcf (B_o + q) i_2 * ∑ i_3 ∈ range (gn (B_o + s)), gcf (B_o + s) i_3 * (UU 1 y * (O_b (gix (B_o + p) i) (y 0) * O_b (gix (B_o + r) i_1) (y 0) * (O_b (gix (B_o + q) i_2) (y 1) * O_b (gix (B_o + s) i_3) (y 1)))) = …
  · simp (disch := omega) only [B_ph, ph_eq o, mul_assoc]
    simp only [sum_mul]; simp only [mul_sum]; congr! 4; /-> a✝³ : x✝³ ∈ range (gn (B_o + p));  a✝² : x✝² ∈ range (gn (B_o + r));  a✝¹ : x✝¹ ∈ range (gn (B_o + q));  a✝ : x✝ ∈ range (gn (B_o + s))  ⊢ (long) -/ ring
  --> ⊢ (∑ i ∈ range (gn (B_o + p)), gcf (B_o + p) i * ∑ i_1 ∈ range (gn (B_o + r)), gcf (B_o + r) i_1 * ∑ i_2 ∈ range (gn (B_o + q)), gcf (B_o + q) i_2 * ∑ i_3 ∈ range (gn (B_o + s)), gcf (B_o + s) i_3 * if B_c8 p r = B_c8 q s then B_J (B_c8 p r) (B_dd p i r i_1) (B_dd q i_2 s i_3) else 0) = B_U p q r s
  · by_cases e : B_c8 p r = B_c8 q s
    --> e : B_c8 p r = B_c8 q s
    · obtain ⟨-, a, b⟩ := f6 p hp r hr; obtain ⟨-, c, d⟩ := f6 q hq s hs
      --> a : B_ploc p r < B_npr (B_c8 p r)
      --> b : p < r ∨ B_pa (B_c8 p r) (B_ploc p r) = p ∧ B_pb (B_c8 p r) (B_ploc p r) = r
      --> c : B_ploc q s < B_npr (B_c8 q s)
      --> d : q < s ∨ B_pa (B_c8 q s) (B_ploc q s) = q ∧ B_pb (B_c8 q s) (B_ploc q s) = s
      rw [← e] at c d
      --> c : B_ploc q s < B_npr (B_c8 p r)
      --> d : q < s ∨ B_pa (B_c8 p r) (B_ploc q s) = q ∧ B_pb (B_c8 p r) (B_ploc q s) = s
      rw [B_U, if_pos ⟨e, hp, hq, hr, hs⟩, max_eq_left h0, min_eq_right h0]
      --> ⊢ … = B_Uc (B_c8 p r) (B_ploc p r) (B_ploc q s)
      simp only [if_pos e, B_Uc, a, h0, b.resolve_left (by omega), and_self, if_true]
      --> ⊢ ∑ x ∈ range (gn (B_o + p)), gcf (B_o + p) x * ∑ x_1 ∈ range (gn (B_o + r)), gcf (B_o + r) x_1 * ∑ x_2 ∈ range (gn (B_o + q)), gcf (B_o + q) x_2 * ∑ x_3 ∈ range (gn (B_o + s)), gcf (B_o + s) x_3 * B_J (B_c8 p r) (B_dd p x r x_1) (B_dd q x_2 s x_3) = ∑ x ∈ range (gn (B_o + p)), gcf (B_o + p) x * ∑ x_1 ∈ range (gn (B_o + r)), gcf (B_o + r) x_1 * B_H (B_c8 p r) (B_did (gix (B_o + p) x) (gix (B_o + r) x_1)) (B_ploc q s)
      refine scg fun a ha => congrArg _ <| scg fun b hb => congrArg _ ?_
      --> a : ℕ;  ha : a < gn (B_o + p);  b : ℕ;  hb : b < gn (B_o + r)
      --> ⊢ ∑ x ∈ range (gn (B_o + q)), gcf (B_o + q) x * ∑ x_1 ∈ range (gn (B_o + s)), gcf (B_o + s) x_1 * B_J (B_c8 p r) (B_dd p a r b) (B_dd q x s x_1) = B_H (B_c8 p r) (B_did (gix (B_o + p) a) (gix (B_o + r) b)) (B_ploc q s)
      simp only [B_H, d.resolve_left (by omega)]
      --> ⊢ … = if B_did (gix (B_o + p) a) (gix (B_o + r) b) < B_nd (B_c8 p r) ∧ B_ploc q s < B_npr (B_c8 p r) then ∑ x ∈ range (gn (B_o + q)), gcf (B_o + q) x * ∑ x_1 ∈ range (gn (B_o + s)), gcf (B_o + s) x_1 * B_J (B_c8 p r) … (B_did (gix (B_o + q) x) (gix (B_o + s) x_1)) else 0
      exact (if_pos ⟨(f5 p hp r hr a ha b hb).1, c⟩).symm
    --> e : ¬B_c8 p r = B_c8 q s
    · simp [B_U, e]
include f in
theorem B_blk (y) : ∃ c, bil B_M B_Ys y y ≤ 2 * bil B_M B_I c y - bil B_M B_U c c := by
  have us := B_Us f
  --> us : ∀ (p q r s : ℕ), B_U p q r s = B_U r s p q
  obtain ⟨-, -, -, -, -, -, f1, f2, f3, f4, f5, -⟩ := f
  --> f1 : ∀ b < 8, ∀ i < B_n b, B_P b i < B_M ∧ B_Q b i < B_M ∧ B_c4 (B_P b i) (B_Q b i) = b / 2
  --> f2 : ∀ p < B_M, ∀ q < p + 1, ∀ e < 2, p = q ∧ e = 1 ∨ B_bl e p q < B_n (2 * B_c4 p q + e) ∧ B_P (2 * B_c4 p q + e) (B_bl e p q) = p ∧ B_Q (2 * B_c4 p q + e) (B_bl e p q) = q
  --> f3 : ∀ b < 8, ∀ i < B_n b, B_lo b i + B_ln b i ≤ B_n b ∧ ∀ k < B_n b, B_lo b i ≤ k ∧ k < B_lo b i + B_ln b i ∨ B_V b i k = 0
  --> f4 : ∀ b < 8, ∀ i < B_n b, ∀ j < B_n b, B_I (B_P b i) (B_Q b i) (B_P b j) (B_Q b j) + B_sg b * B_I (B_P b i) (B_Q b i) (B_Q b j) (B_P b j) = if i = j then B_mk b i * B_nu b i else 0
  --> f5 : ∀ b < 8, psd (B_n b) fun a c => if a < c then 0 else if a = c then B_Om b a c else 2 * B_Om b a c
  refine blocks B_c4s B_Ug B_Yg f1 (fun p hp q hq e he => (f2 p hp q hq e he).imp id fun h => ⟨_, by unfold B_c4; omega, _, h.1, by omega, h.2⟩) B_Ig (fun b hb y => ?_) y
  --> b : ℕ;  hb : b < 8;  y : ℕ → ℝ
  --> ⊢ ∃ c, quad (B_n b) (B2 B_P B_Q B_Ys b) y ≤ (2 * s2 (B_n b) fun i j => c i * B2 B_P B_Q B_I b i j * y j) - quad (B_n b) (B2 B_P B_Q B_U b) c
  obtain ⟨c, hc⟩ := oneblock (V := B_V b) (Y := B_Yr b) (Z := B_Yb b) (m := B_mk b) (ν := B_nu b) (lo := B_lo b) (ln := B_ln b) (I := B2 B_P B_Q B_I b)
    (U := fun i j => if i < B_n b ∧ j < B_n b then B2 B_P B_Q B_U b i j else 0) (ε := 0.000000000000000000000000000001) (by norm_num) (f5 b hb)
    (fun i hi => ⟨(f3 b hb i hi).1, fun k hk h => ((f3 b hb i hi).2 k hk).resolve_left (by omega)⟩)
    (fun i j => by
      --> i j : ℕ  ⊢ B_V b i j * B_mk b j = if i < B_n b ∧ j < B_n b then B2 B_P B_Q B_U b i j else 0
      by_cases h : B_P b j < B_Mb ∧ B_Q b j < B_Mb
      --> h : B_P b j < B_Mb ∧ B_Q b j < B_Mb
      · simp [B_V, B_mk, h, B2, sg, B_sg]
      --> h : ¬(B_P b j < B_Mb ∧ B_Q b j < B_Mb)
      · rw [B2, B_U, B_U, if_neg (c := B_c8 _ _ = _ ∧ _) (by tauto), if_neg (c := B_c8 _ _ = _ ∧ _) (by tauto)]; /-> ⊢ B_V b i j * B_mk b j = if i < B_n b ∧ j < B_n b then 0 + sg b * 0 else 0 -/ simp [B_mk, h])
    (fun i j => by simp only [and_comm (a := i < _), B2, us (B_P b i)]; /-> i j : ℕ  ⊢ (if j < B_n b ∧ i < B_n b then B_U (B_P b j) (B_Q b j) (B_P b i) (B_Q b i) + sg b * B_U (B_Q b j) (B_P b j) (B_P b i) (B_Q b i) else 0) = if j < B_n b ∧ i < B_n b then B_U (B_P b j) (B_Q b j) (B_P b i) (B_Q b i) + sg b * B_U (B_P b j) (B_Q b j) (B_Q b i) (B_P b i) else 0 -/ rw [B_Ug.1 (B_P b j) (B_Q b j)])
    (fun i => by unfold B_nu; split_ifs <;> simp) (fun _ _ => rfl) (f4 b hb) y
  --> c : ℕ → ℝ
  --> hc : quad (B_n b) (B_Yr b) y ≤ (2 * s2 (B_n b) fun i j => c i * B2 B_P B_Q B_I b i j * y j) - quad (B_n b) (fun i j => if i < B_n b ∧ j < B_n b then B2 B_P B_Q B_U b i j else 0) c
  refine ⟨c, le_trans (le_of_eq ?_) (hc.trans_eq (congrArg _ ?_))⟩
  --> ⊢ quad (B_n b) (B2 B_P B_Q B_Ys b) y = quad (B_n b) (B_Yr b) y
  · exact quad_congr' fun i hi j hj => by rw [B_Yr, if_pos ⟨hi, hj⟩]; /-> i : ℕ;  hi : i < B_n b;  j : ℕ;  hj : j < B_n b  ⊢ y i * B2 B_P B_Q B_Ys b i j * y j = y i * (B_Ys (B_P b i) (B_Q b i) (B_P b j) (B_Q b j) + B_sg b * B_Ys (B_P b i) (B_Q b i) (B_Q b j) (B_P b j)) * y j -/ rfl
  --> ⊢ quad (B_n b) (fun i j => if i < B_n b ∧ j < B_n b then B2 B_P B_Q B_U b i j else 0) c = quad (B_n b) (B2 B_P B_Q B_U b) c
  · exact quad_congr' fun i hi j hj => by rw [if_pos ⟨hi, hj⟩]
include o f in
theorem B_bound (pp : O_Prim.Facts) (k : Ker.Facts) : Bound B_M B_ph (WW 1) B_Y1 B_Y0 := by
  have sl := WW_slow k 1
  --> sl : Slow (WW 1)
  refine bound (B_Z_pk 0) (B_Z_pk 1) (B_Z_pk 2) (d := B_d) (fun _ => abs_nonneg _) B_x (fun p => (B_ph_tr p).rapid) (psd_congr f.2.1 fun p _ q _ => ?_) (by fun_prop) fun u hu => ?_
  --> p : ℕ;  x✝¹ : p < 2 * B_M;  q : ℕ;  x✝ : q < 2 * B_M
  --> ⊢ ↑(if p = q then 1 else 0) - ↑(if p % 2 = q % 2 then 1 else 0) * ipu (B_o + p / 2) (B_o + q / 2) = SpinOrbitals.δ p q - SpinOrbitals.δ (p % 2) (q % 2) * ∫ (y : Space), B_ph (p / 2) y * B_ph (q / 2) y
  · rw [← ipu_eq pp o, gg_ph o (f.1.1.trans (by omega))]; /-> ⊢ ↑(if p = q then 1 else 0) - ↑(if p % 2 = q % 2 then 1 else 0) * ip (ph (B_o + p / 2)) (ph (B_o + q / 2)) = … -/ simp [SpinOrbitals.δ, ip, B_ph]
  --> u : Config 2 → ℝ;  hu : Test u
  --> ⊢ (bil B_M (sy (Y2 (B_Z 0) (B_Z 1) (B_Z 2) B_d)) (fun p q => ∫ (y : Config 2), B_ph p (y 0) * B_ph q (y 1) * u y) fun p q => ∫ (y : Config 2), B_ph p (y 0) * B_ph q (y 1) * u y) ≤ ∫ (y : Config 2), WW 1 y * u y ^ 2
  obtain ⟨c, hc⟩ := B_blk f fun p q => ∫ y : Config 2, B_ph p (y 0) * B_ph q (y 1) * u y
  --> c : ℕ → ℕ → ℝ
  --> hc : (bil B_M B_Ys (fun p q => ∫ (y : Config 2), B_ph p (y 0) * B_ph q (y 1) * u y) fun p q => ∫ (y : Config 2), B_ph p (y 0) * B_ph q (y 1) * u y) ≤ (2 * bil B_M B_I c fun p q => ∫ (y : Config 2), B_ph p (y 0) * B_ph q (y 1) * u y) - bil B_M B_U c c
  refine hc.trans ?_
  --> ⊢ (2 * bil B_M B_I c …) - bil B_M B_U c c ≤ ∫ (y : Config 2), WW 1 y * u y ^ 2
  let g (p q : ℕ) (y : Config 2) : ℝ := if p < B_Mb ∧ q < B_Mb then B_ph p (y 0) * B_ph q (y 1) else 0
  have A (p q r s) : HI (fun y => (WW 1 y)⁻¹ * (g p q y * g r s y)) (B_U p q r s) := by
    by_cases h : (p < B_Mb ∧ q < B_Mb) ∧ r < B_Mb ∧ s < B_Mb
    --> h : (p < B_Mb ∧ q < B_Mb) ∧ r < B_Mb ∧ s < B_Mb
    · exact (B_Uint o f h.1.1 h.1.2 h.2.1 h.2.2).cg (fun y => by simp only [g, if_pos h.1, if_pos h.2, WW, inv_inv]; ring) rfl
    --> h : ¬((p < B_Mb ∧ q < B_Mb) ∧ r < B_Mb ∧ s < B_Mb)
    · rw [B_U, if_neg (by tauto)]; /-> ⊢ HI (fun y => (WW 1 y)⁻¹ * (g p q y * g r s y)) 0 -/ rcases not_and_or.1 h with h | h <;> simp [g, h, HI]
  refine le_trans (le_of_eq ?_) (bazley (n := B_M * B_M) (g := fun i => g (i / B_M) (i % B_M)) (f := u) (.of_forall (WW_pos k 1)) (by fun_prop)
    (fun i _ => by simp only [g]; split_ifs <;> fun_prop) (fun i _ j _ => (A ..).1) fun i => c (i / B_M) (i % B_M))
  --> ⊢ … = (2 * ∑ i ∈ range (B_M * B_M), c (i / B_M) (i % B_M) * ∫ (x : Config 2), g (i / B_M) (i % B_M) x * u x) - quad (B_M * B_M) (fun i j => ∫ (x : Config 2), (WW 1 x)⁻¹ * (g (i / B_M) (i % B_M) x * g (j / B_M) (j % B_M) x)) fun i => c (i / B_M) (i % B_M)
  refine congrArg₂ (2 * · - ·) ?_ ?_
  --> ⊢ (bil B_M B_I c …) = …
  · rw [sum_range_div_mod B_M B_M fun p q => c p q * ∫ y, g p q y * u y]
    --> ⊢ … = ∑ i ∈ range B_M, ∑ j ∈ range B_M, c i j * ∫ (y : Config 2), g i j y * u y
    refine scg fun p hp => scg fun q hq => ?_
    --> p : ℕ;  hp : p < B_M;  q : ℕ;  hq : q < B_M
    --> ⊢ ∑ r ∈ range B_M, ∑ s ∈ range B_M, (fun p q r s => B_I p q r s * (c p q * (fun p q => …) r s)) p q r s = c p q * ∫ (y : Config 2), g p q y * u y
    by_cases h : p < B_Mb ∧ q < B_Mb
    --> h : p < B_Mb ∧ q < B_Mb
    · simp [B_I, g, h, ite_and, hp, hq]
    --> h : ¬(p < B_Mb ∧ q < B_Mb)
    · simp [B_I, g, h]
  --> ⊢ bil B_M B_U c c = …
  · simp only [quad, (A _ _ _ _).2]
    --> ⊢ bil B_M B_U c c = ∑ x ∈ range (B_M * B_M), ∑ x_1 ∈ range (B_M * B_M), c (x / B_M) (x % B_M) * B_U (x / B_M) (x % B_M) (x_1 / B_M) (x_1 % B_M) * c (x_1 / B_M) (x_1 % B_M)
    rw [bil, s4, ← sum_range_div_mod]; refine scg fun i _ => ?_
    --> i : ℕ;  x✝ : i < B_M * B_M
    --> ⊢ ∑ r ∈ range B_M, ∑ s ∈ range B_M, B_U (i / B_M) (i % B_M) r s * (c (i / B_M) (i % B_M) * c r s) = ∑ x ∈ range (B_M * B_M), c (i / B_M) (i % B_M) * B_U (i / B_M) (i % B_M) (x / B_M) (x % B_M) * c (x / B_M) (x % B_M)
    rw [← sum_range_div_mod]; /-> ⊢ ∑ p ∈ range (B_M * B_M), B_U (i / B_M) (i % B_M) (p / B_M) (p % B_M) * (c (i / B_M) (i % B_M) * c (p / B_M) (p % B_M)) = … -/ exact scg fun j _ => by ring
end Sos
end
end

-- Module Low
def Low.Facts : Prop :=
  (((Numerics.«A_o») = (Numerics.«goff» (3 : ℕ))) ∧ (((Numerics.«B_o») = ((Numerics.«goff» (3 : ℕ)) + (Numerics.«A_M»))) ∧ ((Numerics.«mg») = ((Numerics.«goff» (3 : ℕ)) + Numerics.«morb»)))) ∧
  (((0 : ℕ) < (Numerics.«pK»)) ∧ (((Numerics.«pmesh» (0 : ℕ)) = (0 : ℝ)) ∧ … (the rest restates the numerics in Lean)
section
noncomputable section
namespace Sos
open QM Finset Numerics Real
def Vc (c : ℕ) (y : Space) : ℝ := -Zn c / ‖y - RN c‖ + ∑ a ∈ range 4, clq (c * 4 + a) * softCoulomb (cmu (c * 4 + a)) ‖y - RN c‖
@[fun_prop] theorem Vc_wt (c) : Weight (Vc c) := by unfold Vc; /-> ⊢ Weight fun y => -Zn c / ‖y - RN c‖ + ∑ a ∈ range 4, clq (c * 4 + a) * softCoulomb (cmu (c * 4 + a)) ‖y - RN c‖ -/ fun_prop
def Vt (y : Space) := ∑ c ∈ range 3, Vc c y
@[fun_prop] theorem Vt_wt : Weight Vt := by unfold Vt; /-> ⊢ Weight fun y => ∑ c ∈ range 3, Vc c y -/ fun_prop
theorem Vt_ge (f : Low.Facts) {u} (hu : Test u) : ∑ c ∈ range 3, theta c * form₁ (vv c) u u + (∑ c ∈ range 3, shiftK c) * ∫ y, u y ^ 2 ≤ form₁ Vt u u := by
  obtain ⟨-, ⟨a, b, d⟩, f1, f2, -⟩ := f
  --> a : 0 < pK;  b : pmesh 0 = 0;  d : pmesh pK = 0
  --> f1 : ∀ c < 3, 0 < hardyY c ∧ ∀ i < pK, shiftK c ≤ PP c (pmesh i) (pmesh (i + 1)) 0 + ∑ k ∈ range 6, min 0 (PP c (pmesh i) (pmesh (i + 1)) (k + 1))
  --> f2 : ∑ c ∈ range 3, (theta c + 8 * hardyY c) ≤ 1
  have k (c) (hc : c < 3) : theta c * form₁ (vv c) u u + shiftK c * (∫ y, u y ^ 2) ≤ (theta c + 8 * hardyY c) * ((∫ y, gradSq u y) / 2) + ∫ y, Vc c y * u y ^ 2 := by
    obtain ⟨p, q⟩ := f1 c hc
    --> p : 0 < hardyY c
    --> q : ∀ i < pK, shiftK c ≤ PP c (pmesh i) (pmesh (i + 1)) 0 + ∑ k ∈ range 6, min 0 (PP c (pmesh i) (pmesh (i + 1)) (k + 1))
    have h : ∫ y, theta c * (vv c y * u y ^ 2) + shiftK c * u y ^ 2 ≤ ∫ y, hardyY c * (1 / ‖y - RN c‖ ^ 2 * u y ^ 2) + Vc c y * u y ^ 2 := by
      refine integral_mono_ae (by fun_prop) (by fun_prop) ?_
      --> ⊢ (fun y => …) ≤ᵐ[volume] fun y => …
      filter_upwards [volume.ae_ne (RN c)] with y hy
      --> y : Space;  hy : y ≠ RN c
      --> ⊢ theta c * (vv c y * u y ^ 2) + shiftK c * u y ^ 2 ≤ hardyY c * (1 / ‖y - RN c‖ ^ 2 * u y ^ 2) + Vc c y * u y ^ 2
      have r := norm_sub_pos_iff.2 hy
      --> r : 0 < ‖y - RN c‖
      have := (((minorant_poles (hardyY c) (-Zn c) (.inl p)).add (.sum (J := 4) fun a _ => minorant_soft (clq (c*4+a)) (cmu (c*4+a)))).add
        (.sum (J := vn c) fun j _ => minorant_gaussian (-(theta c * vc c j)) (abs_nonneg (vt c j)))).le (g := pmesh) (n := 6) q a b.ge r (b.le.trans r.le) (.inl d)
      --> this : shiftK c ≤ hardyY c / ‖y - RN c‖ ^ 2 + -Zn c / ‖y - RN c‖ + ∑ j ∈ range 4, clq (c * 4 + j) * softCoulomb (cmu (c * 4 + j)) ‖y - RN c‖ + ∑ j ∈ range (vn c), -(theta c * vc c j) * rexp (-|vt c j| * ‖y - RN c‖ ^ 2)
      simp only [neg_mul (theta c * _), sum_neg_distrib, mul_assoc (theta c), ← mul_sum] at this
      --> this : shiftK c ≤ … + -(theta c * ∑ i ∈ range (vn c), vc c i * rexp (-|vt c i| * ‖y - RN c‖ ^ 2))
      simp only [vv, vr, Vc]; /-> ⊢ theta c * ((∑ j ∈ range (vn c), vc c j * rexp (-|vt c j| * ‖y - RN c‖ ^ 2)) * u y ^ 2) + shiftK c * u y ^ 2 ≤ … + (-Zn c / ‖y - RN c‖ + ∑ a ∈ range 4, clq (c * 4 + a) * softCoulomb (cmu (c * 4 + a)) ‖y - RN c‖) * u y ^ 2 -/ linear_combination u y ^ 2 * this
    simp (disch := fun_prop) only [integral_add, integral_const_mul] at h
    --> h : (theta c * ∫ (a : Space), vv c a * u a ^ 2) + shiftK c * ∫ (a : Space), u a ^ 2 ≤ (hardyY c * ∫ (a : Space), 1 / ‖a - RN c‖ ^ 2 * u a ^ 2) + ∫ (a : Space), Vc c a * u a ^ 2
    rw [form₁_self (vv_wt c) hu.trial]; /-> ⊢ theta c * ((∫ (x : Space), gradSq u x) / 2 + ∫ (x : Space), vv c x * u x ^ 2) + shiftK c * ∫ (y : Space), u y ^ 2 ≤ … -/ linarith [mul_le_mul_of_nonneg_left (hardy hu (RN c)) p.le]
  have h := sum_le_sum fun c hc => k c (mem_range.1 hc)
  --> h : ∑ i ∈ range 3, (theta i * form₁ (vv i) u u + shiftK i * ∫ (y : Space), u y ^ 2) ≤ ∑ i ∈ range 3, ((theta i + 8 * hardyY i) * ((∫ (y : Space), gradSq u y) / 2) + ∫ (y : Space), Vc i y * u y ^ 2)
  rw [sum_add_distrib, sum_add_distrib, ← sum_mul, ← sum_mul] at h
  --> h : ∑ x ∈ range 3, theta x * form₁ (vv x) u u + (∑ i ∈ range 3, shiftK i) * ∫ (y : Space), u y ^ 2 ≤ (∑ i ∈ range 3, (theta i + 8 * hardyY i)) * ((∫ (y : Space), gradSq u y) / 2) + ∑ x ∈ range 3, ∫ (y : Space), Vc x y * u y ^ 2
  rw [form₁_self Vt_wt hu.trial]; refine h.trans (add_le_add (mul_le_of_le_one_left (by unfold gradSq; positivity) f2) (le_of_eq ?_))
  --> ⊢ ∑ x ∈ range 3, ∫ (y : Space), Vc x y * u y ^ 2 = ∫ (x : Space), Vt x * u x ^ 2
  simp (disch := fun_prop) only [Vt, sum_mul, integral_finsetSum]
theorem one_ge (p : O_Prim.Facts) (o : One.Facts) (r : Rad.Facts) (f : Low.Facts) (u) (hu : Test u) : elev * ∫ y, u y ^ 2 ≤ form₁ Vt u u +
    ∑ a ∈ range morb, ∑ b ∈ range morb, -YO a b * ((∫ y, ph (goff 3 + a) y * u y) * ∫ y, ph (goff 3 + b) y * u y) := by
  obtain ⟨c, hc⟩ := inv_le (V := GS) (Y := YY) (m := fun _ => 1) (ε := 0.000000000000000000000000000001) (by norm_num)
    (psd_congr f.2.2.2.2.2.1 fun a _ b _ => by rw [sum_comm]; simp only [GY, sum_mul, mul_one]) fun k => ip (gg k) u
  --> c : ℕ → ℝ
  --> hc : (quad mg YY fun k => ip (gg k) u) ≤ 2 * ∑ i ∈ range mg, c i * 1 * ip (gg i) u - quad mg (fun a b => GS a b * 1) c
  simp only [mul_one, GS, quad_mul, quad_add, quad_sym (A := G0)] at hc
  --> hc : (quad mg YY fun k => ip (gg k) u) ≤ 2 * ∑ x ∈ range mg, c x * ip (gg x) u - 1 / 2 * (quad mg G0 c + quad mg G0 c)
  have g := goer p o r hu.trial c; have v := Vt_ge f hu
  --> g : 2 * ∑ k ∈ range mg, c k * ip (gg k) u - quad mg G0 c ≤ AF u u
  --> v : ∑ c ∈ range 3, theta c * form₁ (vv c) u u + (∑ c ∈ range 3, shiftK c) * ∫ (y : Space), u y ^ 2 ≤ form₁ Vt u u
  have e : quad mg YY (fun k => ip (gg k) u) = ∑ k ∈ range (goff 3), gw k * (ip (gg k) u * ip (gg k) u) + ∑ a ∈ range morb, ∑ b ∈ range morb, YO a b * ((∫ y, ph (goff 3 + a) y * u y) * ∫ y, ph (goff 3 + b) y * u y) := by
    rw [quad, f.1.2.2, sum_range_add]; refine congrArg₂ _ (scg fun k hk => ?_) (scg fun k _ => ?_)
    --> k : ℕ;  hk : k < goff 3
    --> ⊢ ∑ j ∈ range (goff 3 + morb), ip (gg k) u * YY k j * ip (gg j) u = gw k * (ip (gg k) u * ip (gg k) u)
    · simp [YY, hk, show k < goff 3 + morb by omega]; /-> ⊢ ip (gg k) u * gw k * ip (gg k) u = gw k * (ip (gg k) u * ip (gg k) u) -/ ring
    --> k : ℕ;  x✝ : k < morb
    --> ⊢ ∑ j ∈ range (goff 3 + morb), ip (gg (goff 3 + k)) u * YY (goff 3 + k) j * ip (gg j) u = ∑ b ∈ range morb, YO k b * ((∫ (y : Space), ph (goff 3 + k) y * u y) * …)
    · rw [sum_range_add, sum_eq_zero fun j hj => by simp [YY, (mem_range.1 hj).not_ge], zero_add]
      --> ⊢ ∑ x ∈ range morb, ip (gg (goff 3 + k)) u * YY (goff 3 + k) (goff 3 + x) * ip (gg (goff 3 + x)) u = …
      refine scg fun j _ => ?_; simp [YY, gg_ph o, ip]; /-> j : ℕ;  x✝ : j < morb  ⊢ (∫ (x : Space), ph (goff 3 + k) x * u x) * YO k j * ∫ (x : Space), ph (goff 3 + j) x * u x = YO k j * ((∫ (x : Space), ph (goff 3 + k) x * u x) * ∫ (x : Space), ph (goff 3 + j) x * u x) -/ ring
  rw [AF, show ip u u = ∫ y, u y ^ 2 by simp [ip, sq]] at g
  --> g : … ≤ (∑ c ∈ range 3, theta c * form₁ (vv c) u u + delta * ∫ (y : Space), u y ^ 2) + ∑ k ∈ range (goff 3), gw k * (ip (gg k) u * ip (gg k) u)
  simp only [neg_mul, sum_neg_distrib, elev]; /-> ⊢ (∑ c ∈ range 3, shiftK c - delta) * ∫ (y : Space), u y ^ 2 ≤ form₁ Vt u u + -∑ x ∈ range morb, ∑ x_1 ∈ range morb, YO x x_1 * ((∫ (y : Space), ph (goff 3 + x) y * u y) * ∫ (y : Space), ph (goff 3 + x_1) y * u y) -/ linarith
theorem pot_ge (k : Ker.Facts) (f : Low.Facts) (x : Config 14) (hx : ∀ i j, i ≠ j → x i ≠ x j) :
    ∑ i, Vt (x i) + 1/2 * (∑ i, ∑ j ∈ Iio i, (WW 0 ![x i, x j] + WW 0 ![x j, x i]) + ∑ i, ∑ j ∈ Iio i, (WW 1 ![x i, x j] + WW 1 ![x j, x i])) +
      (Enuc - 14 * (1 / √(2 * π * (32/9))) - Ecl / 2) ≤ (molecule 14 7 (nucleiOf 3 Zn XN)).potential x := by
  have h := onsager_clouds x (w := fun _ => 32/9) (by norm_num) (range 12) clq (fun a => RN (a/4)) fun a ha => f.2.2.2.2.1 a (mem_range.1 ha)
  --> h : ∑ i, (∑ a ∈ range 12, clq a * softCoulomb (1 / √(32 / 9 + clv a)) ‖x i - RN (a / 4)‖ - 1 / √(2 * π * (32 / 9))) - (∑ a ∈ range 12, ∑ b ∈ range 12, clq a * softCoulomb (1 / √(clv a + clv b)) ‖RN (a / 4) - RN (b / 4)‖ * clq b) / 2 ≤ ∑ i, ∑ j < i, softCoulomb (1 / √(32 / 9 + 32 / 9)) ‖x i - x j‖
  have e : 1 / √(32/9 + 32/9) = 0.375 := by rw [show (32/9+32/9 : ℝ) = (8/3)^2 by norm_num, sqrt_sq] <;> norm_num
  have e2 : ∑ a ∈ range 12, ∑ b ∈ range 12, clq a * softCoulomb (1 / √(clv a + clv b)) ‖RN (a/4) - RN (b/4)‖ * clq b = Ecl := by
    simp only [Ecl, csoft, softCoulomb_eq_boys, RN_dist]
  have e3 (y) : ∑ a ∈ range 12, clq a * softCoulomb (1 / √(32/9 + clv a)) ‖y - RN (a/4)‖ = Vt y + ∑ c ∈ range 3, Zn c / ‖y - RN c‖ := by
    simp only [Vt, Vc, ← sum_add_distrib, neg_div, neg_add_cancel_comm]
    --> ⊢ … = ∑ x ∈ range 3, ∑ a ∈ range 4, clq (x * 4 + a) * softCoulomb (cmu (x * 4 + a)) ‖y - RN x‖
    rw [← sum_range_div_mod]; /-> ⊢ … = ∑ p ∈ range (3 * 4), clq (p / 4 * 4 + p % 4) * softCoulomb (cmu (p / 4 * 4 + p % 4)) ‖y - RN (p / 4)‖ -/ simp only [Nat.div_add_mod', cmu]
  have w (i j : Fin 14) (hj : j ∈ Iio i) : 1/2 * ((WW 0 ![x i, x j] + WW 0 ![x j, x i]) + (WW 1 ![x i, x j] + WW 1 ![x j, x i])) ≤ 1 / ‖x i - x j‖ - softCoulomb 0.375 ‖x i - x j‖ := by
    have n := hx i j (mem_Iio.1 hj).ne'
    --> n : x i ≠ x j
    have := WW_le k n.symm; rw [norm_sub_rev] at this; /-> this : WW 0 ![x j, x i] + WW 1 ![x j, x i] ≤ 1 / ‖x i - x j‖ - softCoulomb 0.375 ‖x i - x j‖ -/ linarith [WW_le k n]
  replace w := sum_le_sum fun i (_ : i ∈ univ) => sum_le_sum (w i)
  --> w : ∑ i, ∑ i_1 < i, 1 / 2 * (WW 0 ![x i, x i_1] + WW 0 ![x i_1, x i] + (WW 1 ![x i, x i_1] + WW 1 ![x i_1, x i])) ≤ ∑ i, ∑ i_1 < i, (1 / ‖x i - x i_1‖ - softCoulomb 0.375 ‖x i - x i_1‖)
  simp only [e, e2, e3] at h
  --> h : ∑ x_1, (Vt (x x_1) + ∑ c ∈ range 3, Zn c / ‖x x_1 - RN c‖ - 1 / √(2 * π * (32 / 9))) - Ecl / 2 ≤ ∑ x_1, ∑ x_2 < x_1, softCoulomb 0.375 ‖x x_1 - x x_2‖
  have n : nuclearRepulsion (nucleiOf 3 Zn XN) = Enuc := nuclearRepulsion_nucleiOf
  simp only [molecule, coulomb, n, sum_nucleiOf, RN, sum_add_distrib, sum_sub_distrib, ← mul_sum, sum_const, card_univ, Fintype.card_fin, nsmul_eq_mul, Nat.cast_ofNat] at h w ⊢
  --> h : ∑ x_1, Vt (x x_1) + ∑ x_1, ∑ c ∈ range 3, Zn c / ‖x x_1 - !₂[XN c 0, XN c 1, XN c 2]‖ - 14 * (1 / √(2 * π * (32 / 9))) - Ecl / 2 ≤ …
  --> w : 1 / 2 * (∑ x_1, ∑ x_2 < x_1, WW 0 ![x x_1, x x_2] + ∑ x_1, ∑ x_2 < x_1, WW 0 ![x x_2, x x_1] + (∑ x_1, ∑ x_2 < x_1, WW 1 ![x x_1, x x_2] + ∑ x_1, ∑ x_2 < x_1, WW 1 ![x x_2, x x_1])) ≤ ∑ x_1, ∑ x_2 < x_1, 1 / ‖x x_1 - x x_2‖ - ∑ x_1, ∑ x_2 < x_1, softCoulomb 0.375 ‖x x_1 - x x_2‖
  --> ⊢ ∑ i, Vt (x i) + 1 / 2 * (∑ x_1, ∑ x_2 < x_1, WW 0 ![x x_1, x x_2] + ∑ x_1, ∑ x_2 < x_1, WW 0 ![x x_2, x x_1] + (∑ x_1, ∑ x_2 < x_1, WW 1 ![x x_1, x x_2] + ∑ x_1, ∑ x_2 < x_1, WW 1 ![x x_2, x x_1])) + … ≤ ∑ x_1, ∑ j < x_1, 1 / ‖x x_1 - x j‖ - ∑ x_1, ∑ x_2 ∈ range 3, Zn x_2 / ‖x x_1 - !₂[XN x_2 0, XN x_2 1, XN x_2 2]‖ + Enuc
  linarith
theorem lower (p : O_Prim.Facts) (o : One.Facts) (r : Rad.Facts) (k : Ker.Facts) (a : A_Frag.Facts) (b : B_Frag.Facts) (f : Low.Facts) : Elow ≤ quantity := by
  rw [quantity_eq, (regular_molecule _ _ _).le_groundEnergy_iff_states]
  --> ⊢ ∀ (ψ : (Fin 14 → Space) → ℝ), (molecule 14 7 (nucleiOf 3 Zn XN)).IsState ψ → Elow ≤ (molecule 14 7 (nucleiOf 3 Zn XN)).energy ψ
  rintro ψ ⟨h1, h2, hP, hn⟩
  --> ψ : (Fin 14 → Space) → ℝ;  h1 : ContDiff ℝ (↑⊤) ψ;  h2 : HasCompactSupport ψ
  --> hP : (molecule 14 7 (nucleiOf 3 Zn XN)).Allowed ψ;  hn : ∫ (x : Fin 14 → Space), ψ x ^ 2 = 1
  have hψ : Test ψ := ⟨h1, h2⟩
  have A := A_bound o a p k ψ hψ hP hn; have B := B_bound o b p k ψ hψ hP hn
  --> A : 0 ≤ (∑ i, ∑ j < i, ((∫ (x : Config 14), WW 0 ![x i, x j] * ψ x ^ 2) + ∫ (x : Config 14), WW 0 ![x j, x i] * ψ x ^ 2) + ∑ a ∈ range 2, s2 A_M fun p q => A_Y1 p q * spinRdm₁ 7 ψ a (A_ph p) (A_ph q)) + A_Y0
  --> B : 0 ≤ (∑ i, ∑ j < i, ((∫ (x : Config 14), WW 1 ![x i, x j] * ψ x ^ 2) + ∫ (x : Config 14), WW 1 ![x j, x i] * ψ x ^ 2) + ∑ a ∈ range 2, s2 B_M fun p q => B_Y1 p q * spinRdm₁ 7 ψ a (B_ph p) (B_ph q)) + B_Y0
  have S (s) (hs : s < 2) : 7 * elev - ∑ a ∈ range morb, ∑ b ∈ range morb, MO a b * ipu (goff 3 + a) (goff 3 + b) +
      (s2 A_M (fun p q => A_Y1 p q * spinRdm₁ 7 ψ s (A_ph p) (A_ph q)) + s2 B_M (fun p q => B_Y1 p q * spinRdm₁ 7 ψ s (B_ph p) (B_ph q))) / 2 ≤
      ∑ i with spin 7 i = s, ((∫ x, gradSqOf i ψ x) / 2 + ∫ x, Vt (x i) * ψ x ^ 2) := by
    refine le_trans ?_ (lift_spin s (by simp) hψ Vt_wt (fun a _ => (ph_tr (goff 3 + a)).rapid) (one_ge p o r f))
    --> ⊢ … ≤ (↑(spinCount 14 7 s) * elev * ∫ (x : Config 14), ψ x ^ 2) - ∑ a ∈ range morb, ∑ b ∈ range morb, -YO a b * spinRdm₁ 7 ψ s (ph (goff 3 + a)) (ph (goff 3 + b))
    have m := (sum_spinRdm₁_mem (M := MO) s hP hψ.rapid (fun a _ => (ph_tr (goff 3 + a)).rapid) (psd_gram morb (range Ln) Lo)).2
    --> m : ∑ a ∈ range morb, ∑ b ∈ range morb, MO a b * spinRdm₁ 7 ψ s (ph (goff 3 + a)) (ph (goff 3 + b)) ≤ (∑ a ∈ range morb, ∑ b ∈ range morb, MO a b * ∫ (y : Space), ph (goff 3 + a) y * ph (goff 3 + b) y) * ∫ (x : Config 14), ψ x ^ 2
    have e (a b) : ∫ y, ph (goff 3 + a) y * ph b y = ipu (goff 3 + a) b := by rw [← ipu_eq p o, gg_ph o (by omega), ip]
    have y (γ : ℕ → ℕ → ℝ) : ∑ a ∈ range morb, ∑ b ∈ range morb, (YO a b + MO a b) * γ a b = (s2 A_M (fun p q => A_Y1 p q * γ p q) + s2 B_M fun p q => B_Y1 p q * γ (A_M + p) (A_M + q)) / 2 := by
      have z (a) (h : a < A_M) : ¬ A_M ≤ a := by omega
      simp only [morb, sum_range_add, s2, add_div, sum_div, YO, sub_add_cancel]
      refine congrArg₂ _ (scg fun a ha => ?_) (scg fun a ha => ?_)
      --> a : ℕ;  ha : a < A_M
      --> ⊢ ∑ b ∈ range A_M, (if a < A_M ∧ b < A_M then A_Y1 a b else if A_M ≤ a ∧ A_M ≤ b then B_Y1 (a - A_M) (b - A_M) else 0) / 2 * γ a b + ∑ x ∈ range B_M, (if a < A_M ∧ A_M + x < A_M then A_Y1 a (A_M + x) else if A_M ≤ a ∧ A_M ≤ A_M + x then B_Y1 (a - A_M) (A_M + x - A_M) else 0) / 2 * γ a (A_M + x) = ∑ i ∈ range A_M, A_Y1 a i * γ a i / 2
      · rw [add_comm, sum_eq_zero (by simp [z a ha]), zero_add]; /-> ⊢ ∑ b ∈ range A_M, (if a < A_M ∧ b < A_M then A_Y1 a b else if A_M ≤ a ∧ A_M ≤ b then B_Y1 (a - A_M) (b - A_M) else 0) / 2 * γ a b = ∑ i ∈ range A_M, A_Y1 a i * γ a i / 2 -/ exact scg fun b hb => by simp [ha, hb]; /-> b : ℕ;  hb : b < A_M  ⊢ A_Y1 a b / 2 * γ a b = A_Y1 a b * γ a b / 2 -/ ring
      --> a : ℕ;  ha : a < B_M
      --> ⊢ ∑ b ∈ range A_M, (if A_M + a < A_M ∧ b < A_M then A_Y1 (A_M + a) b else if A_M ≤ A_M + a ∧ A_M ≤ b then B_Y1 (A_M + a - A_M) (b - A_M) else 0) / 2 * γ (A_M + a) b + ∑ x ∈ range B_M, (if A_M + a < A_M ∧ A_M + x < A_M then A_Y1 (A_M + a) (A_M + x) else if A_M ≤ A_M + a ∧ A_M ≤ A_M + x then B_Y1 (A_M + a - A_M) (A_M + x - A_M) else 0) / 2 * γ (A_M + a) (A_M + x) = ∑ i ∈ range B_M, B_Y1 a i * γ (A_M + a) (A_M + i) / 2
      · rw [sum_eq_zero fun b hb => by simp [z b (mem_range.1 hb)], zero_add]; /-> ⊢ ∑ x ∈ range B_M, (if A_M + a < A_M ∧ A_M + x < A_M then A_Y1 (A_M + a) (A_M + x) else if A_M ≤ A_M + a ∧ A_M ≤ A_M + x then B_Y1 (A_M + a - A_M) (A_M + x - A_M) else 0) / 2 * γ (A_M + a) (A_M + x) = ∑ i ∈ range B_M, B_Y1 a i * γ (A_M + a) (A_M + i) / 2 -/ exact scg fun b hb => by simp; /-> b : ℕ;  hb : b < B_M  ⊢ B_Y1 a b / 2 * γ (A_M + a) (A_M + b) = B_Y1 a b * γ (A_M + a) (A_M + b) / 2 -/ ring
    specialize y fun a b => spinRdm₁ 7 ψ s (ph (goff 3 + a)) (ph (goff 3 + b))
    --> y : ∑ a ∈ range morb, ∑ b ∈ range morb, (YO a b + MO a b) * spinRdm₁ 7 ψ s (ph (goff 3 + a)) (ph (goff 3 + b)) = ((s2 A_M fun p q => A_Y1 p q * spinRdm₁ 7 ψ s (ph (goff 3 + p)) (ph (goff 3 + q))) + s2 B_M fun p q => B_Y1 p q * spinRdm₁ 7 ψ s (ph (goff 3 + (A_M + p))) (ph (goff 3 + (A_M + q)))) / 2
    simp only [hn, e, show spinCount 14 7 s = 7 by interval_cases s <;> rfl, add_mul, neg_mul, sum_neg_distrib, sum_add_distrib, A_ph, B_ph, f.1.1, f.1.2.1, add_assoc, Nat.cast_ofNat] at m y ⊢
    --> m : … ≤ (∑ x ∈ range morb, ∑ x_1 ∈ range morb, MO x x_1 * ipu (goff 3 + x) (goff 3 + x_1)) * 1
    --> y : ∑ x ∈ range morb, ∑ x_1 ∈ range morb, YO x x_1 * spinRdm₁ 7 ψ s (ph (goff 3 + x)) (ph (goff 3 + x_1)) + ∑ x ∈ range morb, ∑ x_1 ∈ range morb, MO x x_1 * spinRdm₁ 7 ψ s (ph (goff 3 + x)) (ph (goff 3 + x_1)) = …
    --> ⊢ … + ((s2 A_M fun p q => A_Y1 p q * spinRdm₁ 7 ψ s (ph (goff 3 + p)) (ph (goff 3 + q))) + s2 B_M fun p q => B_Y1 p q * spinRdm₁ 7 ψ s (ph (goff 3 + (A_M + p))) (ph (goff 3 + (A_M + q)))) / 2 ≤ 7 * elev * 1 - -∑ x ∈ range morb, ∑ x_1 ∈ range morb, YO x x_1 * spinRdm₁ 7 ψ s (ph (goff 3 + x)) (ph (goff 3 + x_1))
    linarith
  have T := add_spins (S 0 (by simp)) (S 1 (by simp))
  have w (c) (i j : Fin 14) : Integrable fun x : Config 14 => WW c ![x i, x j] * ψ x ^ 2 := by
    have : Slow fun x : Config 14 => WW c ![x i, x j] := (WW_slow k c).comp (Tempered.pi fun a => by fin_cases a <;> simp <;> fun_prop)
    exact (Rapid.slow_mul (by fun_prop) this).integrable
  have v (i) : Integrable fun x : Config 14 => Vt (x i) * ψ x ^ 2 := by unfold Vt Vc; /-> ⊢ Integrable (fun x => (∑ c ∈ range 3, (-Zn c / ‖x i - RN c‖ + ∑ a ∈ range 4, clq (c * 4 + a) * softCoulomb (cmu (c * 4 + a)) ‖x i - RN c‖)) * ψ x ^ 2) volume -/ fun_prop
  have W (c) : HI (fun x => (∑ i, ∑ j ∈ Iio i, (WW c ![x i, x j] + WW c ![x j, x i])) * ψ x ^ 2) (∑ i, ∑ j ∈ Iio i, ((∫ x, WW c ![x i, x j] * ψ x ^ 2) + ∫ x, WW c ![x j, x i] * ψ x ^ 2)) := by
    have u (i j) := (w c i j).fun_add (w c j i)
    --> u : ∀ (i j : Fin 14), Integrable (fun i_1 => WW c ![i_1 i, i_1 j] * ψ i_1 ^ 2 + WW c ![i_1 j, i_1 i] * ψ i_1 ^ 2) volume
    have t (i) := integrable_finsetSum (Iio i) fun j _ => u i j
    --> t : ∀ (i : Fin 14), Integrable (fun a => ∑ i_1 < i, (WW c ![a i, a i_1] * ψ a ^ 2 + WW c ![a i_1, a i] * ψ a ^ 2)) volume
    simp only [sum_mul, add_mul]
    --> ⊢ HI (fun x => ∑ x_1, ∑ x_2 < x_1, (WW c ![x x_1, x x_2] * ψ x ^ 2 + WW c ![x x_2, x x_1] * ψ x ^ 2)) …
    refine ⟨integrable_finsetSum _ fun i _ => t i, ?_⟩
    --> ⊢ ∫ (x : Fin 14 → Space), … x = ∑ i, …
    simp only [integral_finsetSum _ fun i _ => t i, integral_finsetSum _ fun j _ => u _ j, integral_add (w c _ _) (w c _ _)]
  have i1 := integrable_finsetSum univ fun i _ => v i
  --> i1 : Integrable (fun a => ∑ i, Vt (a i) * ψ a ^ 2) volume
  have i2 := ((W 0).1.fun_add (W 1).1).const_mul (1/2)
  --> i2 : Integrable (fun x => 1 / 2 * ((∑ i, ∑ j < i, (WW 0 ![x i, x j] + WW 0 ![x j, x i])) * ψ x ^ 2 + (∑ i, ∑ j < i, (WW 1 ![x i, x j] + WW 1 ![x j, x i])) * ψ x ^ 2)) volume
  have i3 : Integrable fun x => (Enuc - 14 * (1 / √(2 * π * (32/9))) - Ecl / 2) * ψ x ^ 2 := by fun_prop
  have P := integral_mono_ae (g := fun x => (molecule 14 7 (nucleiOf 3 Zn XN)).potential x * ψ x ^ 2) ((i1.fun_add i2).fun_add i3) (by fun_prop)
    (ae_distinct.mono fun x hx => by simp only [← sum_mul]; /-> x : Config 14;  hx : ∀ (i j : Fin 14), i ≠ j → x i ≠ x j  ⊢ (∑ i, Vt (x i)) * ψ x ^ 2 + 1 / 2 * ((∑ i, ∑ j < i, (WW 0 ![x i, x j] + WW 0 ![x j, x i])) * ψ x ^ 2 + (∑ i, ∑ j < i, (WW 1 ![x i, x j] + WW 1 ![x j, x i])) * ψ x ^ 2) + (Enuc - 14 * (1 / √(2 * π * (32 / 9))) - Ecl / 2) * ψ x ^ 2 ≤ (molecule 14 7 (nucleiOf 3 Zn XN)).potential x * ψ x ^ 2 -/ linear_combination ψ x ^ 2 * pot_ge k f x hx)
  --> P : ∫ (x : Fin 14 → Space), ∑ i, Vt (x i) * ψ x ^ 2 + 1 / 2 * ((∑ i, ∑ j < i, (WW 0 ![x i, x j] + WW 0 ![x j, x i])) * ψ x ^ 2 + (∑ i, ∑ j < i, (WW 1 ![x i, x j] + WW 1 ![x j, x i])) * ψ x ^ 2) + (Enuc - 14 * (1 / √(2 * π * (32 / 9))) - Ecl / 2) * ψ x ^ 2 ≤ ∫ (x : Fin 14 → Space), (molecule 14 7 (nucleiOf 3 Zn XN)).potential x * ψ x ^ 2
  rw [integral_add (i1.fun_add i2) i3, integral_add i1 i2, integral_const_mul, integral_const_mul, integral_add (W 0).1 (W 1).1, (W 0).2, (W 1).2, hn, integral_finsetSum _ fun i _ => v i] at P
  --> P : (∑ i, ∫ (a : Config 14), Vt (a i) * ψ a ^ 2) + 1 / 2 * (∑ i, ∑ j < i, ((∫ (x : Fin 14 → Space), WW 0 ![x i, x j] * ψ x ^ 2) + ∫ (x : Fin 14 → Space), WW 0 ![x j, x i] * ψ x ^ 2) + ∑ i, ∑ j < i, ((∫ (x : Fin 14 → Space), WW 1 ![x i, x j] * ψ x ^ 2) + ∫ (x : Fin 14 → Space), WW 1 ![x j, x i] * ψ x ^ 2)) + … * 1 ≤ …
  rw [energy_eq (Weight.molecule _ _) hψ.trial, Elow]
  --> ⊢ 14 * (elev - 1 / √(2 * π * (32 / 9))) - 2 * ∑ a ∈ range morb, ∑ b ∈ range morb, MO a b * ipu (goff 3 + a) (goff 3 + b) - Ecl / 2 - (A_Y0 + B_Y0) / 2 + Enuc ≤ ∑ i, (∫ (x : Config 14), gradSqOf i ψ x) / (2 * (molecule 14 7 (nucleiOf 3 Zn XN)).mass i) + ∫ (x : Fin 14 → Space), (molecule 14 7 (nucleiOf 3 Zn XN)).potential x * ψ x ^ 2
  rw [sum_add_distrib] at T; rw [sr2] at A B
  --> A : 0 ≤ … + ((s2 A_M fun p q => A_Y1 p q * spinRdm₁ 7 ψ 0 (A_ph p) (A_ph q)) + s2 A_M fun p q => A_Y1 p q * spinRdm₁ 7 ψ 1 (A_ph p) (A_ph q)) + A_Y0
  --> B : 0 ≤ … + ((s2 B_M fun p q => B_Y1 p q * spinRdm₁ 7 ψ 0 (B_ph p) (B_ph q)) + s2 B_M fun p q => B_Y1 p q * spinRdm₁ 7 ψ 1 (B_ph p) (B_ph q)) + B_Y0
  simp only [show ∀ i, (molecule 14 7 (nucleiOf 3 Zn XN)).mass i = 1 from fun _ => rfl, mul_one]
  --> ⊢ … ≤ ∑ x, (∫ (x_1 : Config 14), gradSqOf x ψ x_1) / 2 + …
  linarith
end Sos
end
end

-- Module Main
def Main.Facts : Prop :=
  ((Numerics.«Eup») < (-(115.0253 : ℝ))) ∧
  ((-(116.1685 : ℝ)) ≤ (Numerics.«Elow»)) ∧
  True
theorem Facts.U_Prim (h : _root_.Facts) : U_Prim.Facts :=
  ⟨h.1, h.2.1, h.2.2.1, trivial⟩
theorem Facts.Up (h : _root_.Facts) : Up.Facts :=
  ⟨h.2.2.2.1, h.2.2.2.2.1, trivial⟩
theorem Facts.O_Prim (h : _root_.Facts) : O_Prim.Facts :=
  ⟨h.2.2.2.2.2.1, h.2.2.2.2.2.2.1, h.2.2.2.2.2.2.2.1, trivial⟩
theorem Facts.Rad (h : _root_.Facts) : Rad.Facts := …  -- left out, as it's much like another proof
theorem Facts.One (h : _root_.Facts) : One.Facts := …  -- left out, as it's much like another proof
theorem Facts.Ker (h : _root_.Facts) : Ker.Facts := …  -- left out, as it's much like another proof
theorem Facts.A_Frag (h : _root_.Facts) : A_Frag.Facts := …  -- left out, as it's much like another proof
theorem Facts.B_Frag (h : _root_.Facts) : B_Frag.Facts :=
  ⟨h.2.2.2.2.2.2.2.2.2.2.2.2.2.2.2.2.2.2.2.2.2.2.2.2.2.2.2.2.2.2.2.2.2.2.2.2.1, h.2.2.2.2.2.2.2.2.2.2.2.2.2.2.2.2.2.2.2.2.2.2.2.2.2.2.2.2.2.2.2.2.2.2.2.2.2.1, h.2.2.2.2.2.2.2.2.2.2.2.2.2.2.2.2.2.2.2.2.2.2.2.2.2.2.2.2.2.2.2.2.2.2.2.2.2.2.1, h.2.2.2.2.2.2.2.2.2.2.2.2.2.2.2.2.2.2.2.2.2.2.2.2.2.2.2.2.2.2.2.2.2.2.2.2.2.2.2.1, h.2.2.2.2.2.2.2.2.2.2.2.2.2.2.2.2.2.2.2.2.2.2.2.2.2.2.2.2.2.2.2.2.2.2.2.2.2.2.2.2.1, h.2.2.2.2.2.2.2.2.2.2.2.2.2.2.2.2.2.2.2.2.2.2.2.2.2.2.2.2.2.2.2.2.2.2.2.2.2.2.2.2.2.1, h.2.2.2.2.2.2.2.2.2.2.2.2.2.2.2.2.2.2.2.2.2.2.2.2.2.2.2.2.2.2.2.2.2.2.2.2.2.2.2.2.2.2.1, h.2.2.2.2.2.2.2.2.2.2.2.2.2.2.2.2.2.2.2.2.2.2.2.2.2.2.2.2.2.2.2.2.2.2.2.2.2.2.2.2.2.2.2.1, h.2.2.2.2.2.2.2.2.2.2.2.2.2.2.2.2.2.2.2.2.2.2.2.2.2.2.2.2.2.2.2.2.2.2.2.2.2.2.2.2.2.2.2.2.1, h.2.2.2.2.2.2.2.2.2.2.2.2.2.2.2.2.2.2.2.2.2.2.2.2.2.2.2.2.2.2.2.2.2.2.2.2.2.2.2.2.2.2.2.2.2.1, h.2.2.2.2.2.2.2.2.2.2.2.2.2.2.2.2.2.2.2.2.2.2.2.2.2.2.2.2.2.2.2.2.2.2.2.2.2.2.2.2.2.2.2.2.2.2.1, trivial⟩
theorem Facts.Low (h : _root_.Facts) : Low.Facts :=
  ⟨h.2.2.2.2.2.2.2.2.2.2.2.2.2.2.2.2.2.2.2.2.2.2.2.2.2.2.2.2.2.2.2.2.2.2.2.2.2.2.2.2.2.2.2.2.2.2.2.1, h.2.2.2.2.2.2.2.2.2.2.2.2.2.2.2.2.2.2.2.2.2.2.2.2.2.2.2.2.2.2.2.2.2.2.2.2.2.2.2.2.2.2.2.2.2.2.2.2.1, h.2.2.2.2.2.2.2.2.2.2.2.2.2.2.2.2.2.2.2.2.2.2.2.2.2.2.2.2.2.2.2.2.2.2.2.2.2.2.2.2.2.2.2.2.2.2.2.2.2.1, h.2.2.2.2.2.2.2.2.2.2.2.2.2.2.2.2.2.2.2.2.2.2.2.2.2.2.2.2.2.2.2.2.2.2.2.2.2.2.2.2.2.2.2.2.2.2.2.2.2.2.1, h.2.2.2.2.2.2.2.2.2.2.2.2.2.2.2.2.2.2.2.2.2.2.2.2.2.2.2.2.2.2.2.2.2.2.2.2.2.2.2.2.2.2.2.2.2.2.2.2.2.2.2.1, h.2.2.2.2.2.2.2.2.2.2.2.2.2.2.2.2.2.2.2.2.2.2.2.2.2.2.2.2.2.2.2.2.2.2.2.2.2.2.2.2.2.2.2.2.2.2.2.2.2.2.2.2.1, trivial⟩
theorem Facts.Main (h : _root_.Facts) : Main.Facts :=
  ⟨h.2.2.2.2.2.2.2.2.2.2.2.2.2.2.2.2.2.2.2.2.2.2.2.2.2.2.2.2.2.2.2.2.2.2.2.2.2.2.2.2.2.2.2.2.2.2.2.2.2.2.2.2.2.1, h.2.2.2.2.2.2.2.2.2.2.2.2.2.2.2.2.2.2.2.2.2.2.2.2.2.2.2.2.2.2.2.2.2.2.2.2.2.2.2.2.2.2.2.2.2.2.2.2.2.2.2.2.2.2.1, trivial⟩
section
theorem main : Facts → Claim (-116.1685) ∧ ¬Claim (-115.0253) := fun h => by
  --> ⊢ Claim (-116.1685) ∧ ¬Claim (-115.0253)
  have a := Sos.lower h.O_Prim h.One h.Rad h.Ker h.A_Frag h.B_Frag h.Low
  --> a : Numerics.Elow ≤ quantity
  have b := Upp.upper h.U_Prim h.Up
  --> b : quantity ≤ Numerics.Eup
  obtain ⟨c, d, -⟩ := h.Main
  --> c : Numerics.Eup < -115.0253;  d : -116.1685 ≤ Numerics.Elow
  unfold Claim; /-> ⊢ -116.1685 ≤ quantity ∧ ¬-115.0253 ≤ quantity -/ constructor <;> linarith
end
```
